# Müller energy of CH₂BBe₂: bounds proved in Lean

## Problem

I want rigorous lower and upper bounds on the Müller energy of a model transition state for passing a hydrogen atom from BH to CHBe₂, in hartree. The functional is Hartree-Fock's, with the density matrix in its exchange term replaced by its operator square root. I mean the infimum over all one-electron density matrices that are the same for both spins, with occupations between 0 and 1 that add up to 21. The model is nonrelativistic, with no basis set. The nuclei are fixed points, and the energy includes their repulsion. The Lean file below gives their positions in bohr.

## Result

The exact value is between -97.977 and -93.807. The bounds differ by 4.3% of the size of the lower one.

## The claim in Lean 4

```lean
import Mathlib

open MeasureTheory

abbrev Space := EuclideanSpace ℝ (Fin 3)

/-- `N` quantum particles: their masses, their potential energy, and a condition on their wave function. -/
structure Particles (N : ℕ) where
  mass : Fin N → ℝ
  potential : (Fin N → Space) → ℝ
  Allowed : ((Fin N → Space) → ℝ) → Prop

def Particles.IsState {N : ℕ} (S : Particles N) (ψ : (Fin N → Space) → ℝ) : Prop :=
  ContDiff ℝ (⊤ : ℕ∞) ψ ∧ HasCompactSupport ψ ∧ S.Allowed ψ ∧ ∫ x, ψ x ^ 2 = 1

noncomputable def kinetic {N : ℕ} (mass : Fin N → ℝ) (ψ : (Fin N → Space) → ℝ)
    (x : Fin N → Space) : ℝ :=
  ∑ i, ∑ k, fderiv ℝ ψ x (Pi.single i (EuclideanSpace.single k 1)) ^ 2 / (2 * mass i)

noncomputable def Particles.energy {N : ℕ} (S : Particles N) (ψ : (Fin N → Space) → ℝ) : ℝ :=
  ∫ x, (kinetic S.mass ψ x + S.potential x * ψ x ^ 2)

noncomputable def Particles.groundEnergy {N : ℕ} (S : Particles N) : ℝ :=
  sInf (S.energy '' {ψ | S.IsState ψ})

/-- The Pauli principle for electrons, of which the first `up` have spin up and the rest spin down. -/
def Pauli {N : ℕ} (up : ℕ) (ψ : (Fin N → Space) → ℝ) : Prop :=
  ∀ i j : Fin N, i ≠ j → (i.val < up ↔ j.val < up) → ∀ x, ψ (x ∘ Equiv.swap i j) = -ψ x

/-- The Coulomb energy of electrons at `x`, among nuclei given as (charge, position). -/
noncomputable def coulomb {N : ℕ} (nuclei : List (ℝ × Space)) (x : Fin N → Space) : ℝ :=
  ∑ i, ((∑ j ∈ Finset.Iio i, 1 / ‖x i - x j‖) - (nuclei.map fun n => n.1 / ‖x i - n.2‖).sum)

/-- The Coulomb repulsion of the nuclei, with each pair counted once. -/
noncomputable def nuclearRepulsion : List (ℝ × Space) → ℝ
  | [] => 0
  | n :: rest => (rest.map fun m => n.1 * m.1 / ‖n.2 - m.2‖).sum + nuclearRepulsion rest

/-- `N` electrons, `up` of them with spin up, among fixed nuclei. -/
noncomputable def molecule (N up : ℕ) (nuclei : List (ℝ × Space)) : Particles N where
  mass _ := 1
  potential x := coulomb nuclei x + nuclearRepulsion nuclei
  Allowed := Pauli up

/-- The same particles, with a further condition on their wave function. -/
def Particles.restrict {N : ℕ} (S : Particles N) (P : ((Fin N → Space) → ℝ) → Prop) : Particles N :=
  { S with Allowed := fun ψ => S.Allowed ψ ∧ P ψ }

/-- The same particles, with `V` added to their potential energy. -/
def Particles.perturb {N : ℕ} (S : Particles N) (V : (Fin N → Space) → ℝ) : Particles N :=
  { S with potential := fun x => S.potential x + V x }

/-- The energy levels, by the min-max principle. They are counted from 0, with multiplicity. -/
noncomputable def Particles.level {N : ℕ} (S : Particles N) (k : ℕ) : ℝ :=
  sInf {E | ∃ ψ : Fin (k + 1) → (Fin N → Space) → ℝ, ∀ c : Fin (k + 1) → ℝ, ∑ a, c a ^ 2 = 1 →
    S.IsState (∑ a, c a • ψ a) ∧ S.energy (∑ a, c a • ψ a) ≤ E}

noncomputable def mean {N : ℕ} (f ψ : (Fin N → Space) → ℝ) : ℝ :=
  ∫ x, f x * ψ x ^ 2

/-- The value of `A` in the ground state, or its least value if there are several: the lower limit of
`A ψ` as the energy of `ψ` tends to the lowest. -/
noncomputable def Particles.groundValue {N : ℕ} (S : Particles N) (A : ((Fin N → Space) → ℝ) → ℝ) : ℝ :=
  sSup {a | ∃ ε > 0, ∀ ψ, S.IsState ψ → S.energy ψ ≤ S.groundEnergy + ε → a ≤ A ψ}

noncomputable def gradientEnergy (φ : Space → ℝ) : ℝ :=
  ∫ r, ∑ k, fderiv ℝ φ r (EuclideanSpace.single k 1) ^ 2 / 2

noncomputable def selfRepulsion (ρ : Space → ℝ) : ℝ :=
  (∫ r, ∫ r', ρ r * ρ r' / ‖r - r'‖) / 2

/-- The classical Coulomb energy of the nuclei and of electrons with the density `ρ`. -/
noncomputable def electrostatic (nuclei : List (ℝ × Space)) (ρ : Space → ℝ) : ℝ :=
  nuclearRepulsion nuclei + selfRepulsion ρ - ∫ r, (nuclei.map fun n => n.1 / ‖r - n.2‖).sum * ρ r

def AreOrbitals {n : ℕ} (φ : Fin n → Space → ℝ) : Prop :=
  (∀ i, ContDiff ℝ (⊤ : ℕ∞) (φ i) ∧ HasCompactSupport (φ i)) ∧
    ∀ i j, ∫ r, φ i r * φ j r = if i = j then 1 else 0

/-- `N` electrons, with `w i` of each spin in the orbital `φ i`. -/
def IsDensityMatrix {n : ℕ} (N : ℕ) (w : Fin n → ℝ) (φ : Fin n → Space → ℝ) : Prop :=
  AreOrbitals φ ∧ (∀ i, 0 ≤ w i ∧ w i ≤ 1) ∧ 2 * ∑ i, w i = N

noncomputable def hartree {n : ℕ} (nuclei : List (ℝ × Space)) (w : Fin n → ℝ)
    (φ : Fin n → Space → ℝ) : ℝ :=
  2 * (∑ i, w i * gradientEnergy (φ i)) + electrostatic nuclei fun r => 2 * ∑ i, w i * φ i r ^ 2

noncomputable def muller {n : ℕ} (nuclei : List (ℝ × Space)) (w : Fin n → ℝ)
    (φ : Fin n → Space → ℝ) : ℝ :=
  hartree nuclei w φ - 2 * ∑ i, ∑ j, √(w i * w j) * selfRepulsion (φ i * φ j)

noncomputable def nuclei : List (ℝ × Space) :=
  [(5, !₂[-6.515, -0.369, 0]), (1, !₂[-3.622, -0.006, 0]), (4, !₂[4.838, -1.571, 0]),
   (6, !₂[2.603, 0.665, 0]), (4, !₂[-0.531, 0.381, 0]), (1, !₂[3.353, 2.617, 0])]

noncomputable def quantity : ℝ :=
  sInf {E | ∃ (n : ℕ) (w : Fin n → ℝ) (φ : Fin n → Space → ℝ),
    IsDensityMatrix 21 w φ ∧ E = muller nuclei w φ}

def Claim (bound : ℝ) : Prop :=
  bound ≤ quantity
```

## Numerical facts

These assertions were checked in ball arithmetic. The proof assumes them, as the proposition `Facts` about exact real numbers, with their definitions in the namespace `Numerics`. A body of `...` stands for an array in the certificate.

```python
# Left out here: 53 repetitive lines, which define qm_gauss_derivative, qm_gauss_coefficient, qm_boys_down, qm_hermite_coulomb, qm_oscillator, qm_avg_inv, qm_avg_inv_sq, qm_avg_sq_div, qm_avg_inv_inv, qm_eliminate.

def gS(a: Real, b: Real, r: Real) -> Real:
    p = a + b
    t = pi / p
    return t * sqrt(t) * exp(-(a * b / p * r))
def gL(m: Real, r: Real) -> Real:
    return m * (4 * m * r - 6)
def gLL(m: Real, r: Real) -> Real:
    return m * m * (16 * (m * r) ** 2 - 80 * m * r + 60)
rpi = sqrt(pi)
tiny = 0.000001
def b0(x: Real) -> Real:
    s = sqrt(x)
    return rpi * erf(s) / (s + s) if tiny < x else boys(0, x)
kc = 2 * pi ** 2
def gC(a: Real, b: Real, r: Real) -> Real:
    p = a + b
    q = a * b
    return kc * sqrt(pi / p) / q * b0(q / p * r)
def gV(a: Real, r: Real) -> Real:
    return 2 * pi / a * b0(a * r)
def sq3(x: Real, y: Real, z: Real) -> Real:
    return x * x + y * y + z * z
def v3(k: Nat, x: Real, y: Real) -> Real:
    return x if k == 0 else y if k == 1 else 0
@table(6)
def nZ(i: Nat) -> Real:
    return 5 if i == 0 else 1 if i == 1 else 4 if i == 2 else 6 if i == 3 else 4 if i == 4 else 1
@table(6, 3)
def nX(i: Nat, k: Nat) -> Real:
    return v3(k, -6.515, -0.369) if i == 0 else v3(k, -3.622, -0.006) if i == 1 else v3(k, 4.838, -1.571) if i == 2 else v3(k, 2.603, 0.665) if i == 3 else v3(k, -0.531, 0.381) if i == 4 else v3(k, 3.353, 2.617)
def nD(i: Nat, j: Nat) -> Real:
    return sq3(nX(i, 0) - nX(j, 0), nX(i, 1) - nX(j, 1), nX(i, 2) - nX(j, 2))
Vnn = sum(sum(nZ(j) * nZ(i) / sqrt(nD(j, i)) for j in range(i)) for i in range(6))
def wt(i: Nat, j: Nat) -> Real:
    return 1 if i == j else 2

def sz(i: Nat) -> Nat: ...
bN = sz(0)
bT = sz(1)
mN = sz(2)
nG = sz(3)
nM = sz(4)
nQ = sz(5)
nJ = sz(6)
nU = sz(7)
nY = sz(8)
def par(i: Nat) -> Real: ...
al = exp(par(0))
zz = exp(par(1))
def bl(i: Nat) -> Real: ...
def bX(i: Nat, k: Nat) -> Real: ...
@table(bT)
def bA(i: Nat) -> Real:
    return exp(bl(i))
def bD(i: Nat, j: Nat) -> Real:
    return sq3(bX(i, 0) - bX(j, 0), bX(i, 1) - bX(j, 1), bX(i, 2) - bX(j, 2))
@table(bN, bN)
def bK(i: Nat, j: Nat) -> Real:
    return exp(-(bA(i) * bA(j) / (bA(i) + bA(j)) * bD(i, j)))
@table(bN, bN)
def bE(i: Nat, j: Nat) -> Real:
    return bA(i) + bA(j)
@table(bN, bN, 3)
def bP(i: Nat, j: Nat, k: Nat) -> Real:
    return (bA(i) * bX(i, k) + bA(j) * bX(j, k)) / (bA(i) + bA(j))
@table(bT, bT)
def bS(i: Nat, j: Nat) -> Real:
    return gS(bA(i), bA(j), bD(i, j))
def bL(i: Nat, j: Nat) -> Real:
    return gL(bA(i) * bA(j) / (bA(i) + bA(j)), bD(i, j)) * bS(i, j)
def bV(i: Nat, j: Nat) -> Real:
    return bK(i, j) * sum(nZ(m) * gV(bE(i, j), sq3(bP(i, j, 0) - nX(m, 0), bP(i, j, 1) - nX(m, 1), bP(i, j, 2) - nX(m, 2))) for m in range(6))
def ql(k: Nat) -> Nat: ...
def qC(k: Nat, a: Nat) -> Real: ...

def ul(i: Nat) -> Real: ...
def uX(i: Nat, k: Nat) -> Real: ...
def uC(i: Nat) -> Real: ...
@table(nU)
def uA(i: Nat) -> Real:
    return exp(ul(i))
def jI(j: Nat) -> Nat: ...
def jS(j: Nat) -> Real: ...
@table(nJ)
def jW(j: Nat) -> Real:
    return jS(j) * sqrt(sqrt(bA(jI(j)) / pi)) ** 3
mu = par(2)
del0 = exp(par(3))
eps = par(4)
@table(nJ + nU)
def tA(i: Nat) -> Real:
    return bA(jI(i)) if i < nJ else uA(i - nJ)
@table(nJ + nU, 3)
def tX(i: Nat, k: Nat) -> Real:
    return bX(jI(i), k) if i < nJ else uX(i - nJ, k)
@table(2, nJ + nU)
def tC(p: Nat, i: Nat) -> Real:
    return (-(jS(i) ** 2) if i < nJ else -uC(i - nJ)) if p == 0 else (jS(i) ** 2 / (2 * tA(i)) if i < nJ else 0)
def tr(i: Nat) -> Nat: ...
def tTerm(c: Real, a: Real, x: Real, y: Real, z: Real, u: Real, v: Real, w: Real) -> Real:
    r = a * sq3(x + u, y + v, z + w)
    return (0 if 12 < r else c * exp(-r)) if c < 0 else c * exp(-min(40, a * sq3(max(x - u, 0), max(y - v, 0), max(z - w, 0))))
@table(nJ + nU)
def tR(i: Nat) -> Real:
    return sqrt(18 / tA(i))
@table(2, nJ + nU)
def tZ(p: Nat, i: Nat) -> Real:
    return max(tC(p, i), 0) * exp(-18)
def tG(c: Real, r: Real, h: Real, l: Real) -> Real:
    return c * exp(-r) * (1 - h - l) if c < 0 else c * exp(-r - l)
def tLeaf(p: Nat, x: Real, y: Real, z: Real, u: Real, v: Real, w: Real) -> Real:
    H = sq3(u, v, w)
    @table(nJ + nU)
    def fl(i: Nat) -> Nat:
        return 0 if u + tR(i) < abs(x - tX(i, 0)) or v + tR(i) < abs(y - tX(i, 1)) or w + tR(i) < abs(z - tX(i, 2)) else 1 if tA(i) * H < 1 else 2
    @table(8)
    def co(k: Nat) -> Real:
        a = u if k % 2 == 0 else -u
        b = v if k // 2 % 2 == 0 else -v
        c = w if k // 4 == 0 else -w
        return sum(tZ(p, i) if fl(i) == 0 else tG(tC(p, i), tA(i) * sq3(x - tX(i, 0), y - tX(i, 1), z - tX(i, 2)), tA(i) * H, 2 * tA(i) * ((x - tX(i, 0)) * a + (y - tX(i, 1)) * b + (z - tX(i, 2)) * c)) if fl(i) == 1 else tTerm(tC(p, i), tA(i), abs(x - tX(i, 0)), abs(y - tX(i, 1)), abs(z - tX(i, 2)), u, v, w) for i in range(nJ+nU))
    return max(max(max(co(0), co(4)), max(co(2), co(6))), max(max(co(1), co(5)), max(co(3), co(7))))
@table(2, nJ + nU)
def tN(p: Nat, i: Nat) -> Nat:
    return 1 if tC(p, i) < 0 else 0
def tFast(p: Nat, x: Real, y: Real, z: Real, u: Real, v: Real, w: Real) -> Real:
    H = sq3(u, v, w)
    @table(nJ + nU)
    def fl(i: Nat) -> Nat:
        return 0 if u + tR(i) < abs(x - tX(i, 0)) or v + tR(i) < abs(y - tX(i, 1)) or w + tR(i) < abs(z - tX(i, 2)) else 1 if tA(i) * H < 1 else 2
    @table(nJ + nU)
    def ee(i: Nat) -> Real:
        return tC(p, i) * exp(-(tA(i) * sq3(x - tX(i, 0), y - tX(i, 1), z - tX(i, 2)))) if fl(i) == 1 and tN(p, i) == 1 else 0
    S0 = sum(tZ(p, i) if fl(i) == 0 else ee(i) * (1 - tA(i) * H) if fl(i) == 1 else tTerm(tC(p, i), tA(i), abs(x - tX(i, 0)), abs(y - tX(i, 1)), abs(z - tX(i, 2)), u, v, w) for i in range(nJ+nU))
    S1 = sum(ee(i) * tA(i) * (x - tX(i, 0)) if fl(i) == 1 else 0 for i in range(nJ+nU))
    S2 = sum(ee(i) * tA(i) * (y - tX(i, 1)) if fl(i) == 1 else 0 for i in range(nJ+nU))
    S3 = sum(ee(i) * tA(i) * (z - tX(i, 2)) if fl(i) == 1 else 0 for i in range(nJ+nU))
    @table(8)
    def co(k: Nat) -> Real:
        a = u if k % 2 == 0 else -u
        b = v if k // 2 % 2 == 0 else -v
        c = w if k // 4 == 0 else -w
        return S0 - (S1 * a + S2 * b + S3 * c) * 2 + sum(tC(p, i) * exp(-(tA(i) * sq3(x - tX(i, 0), y - tX(i, 1), z - tX(i, 2))) - 2 * tA(i) * ((x - tX(i, 0)) * a + (y - tX(i, 1)) * b + (z - tX(i, 2)) * c)) if fl(i) == 1 and tN(p, i) == 0 else 0 for i in range(nJ+nU))
    return max(max(max(co(0), co(4)), max(co(2), co(6))), max(max(co(1), co(5)), max(co(3), co(7))))
def tB(d: Nat, s: Nat, p: Nat, n: Nat, x: Real, y: Real, z: Real, u: Real, v: Real, w: Real) -> Real:
    return (tFast(p, x, y, z, u, v, w) if n % 32 == s else 0) if d == 0 or tr(n) == 0 else max(tB(d - 1, s, p, tr(n) // 3, x - u / 2, y, z, u / 2, v, w), tB(d - 1, s, p, tr(n) // 3 + 1, x + u / 2, y, z, u / 2, v, w)) if tr(n) % 3 == 0 else max(tB(d - 1, s, p, tr(n) // 3, x, y - v / 2, z, u, v / 2, w), tB(d - 1, s, p, tr(n) // 3 + 1, x, y + v / 2, z, u, v / 2, w)) if tr(n) % 3 == 1 else max(tB(d - 1, s, p, tr(n) // 3, x, y, z - w / 2, u, v, w / 2), tB(d - 1, s, p, tr(n) // 3 + 1, x, y, z + w / 2, u, v, w / 2))
def tM(s: Nat, p: Nat) -> Real:
    return max(tB(100, s, p, p, 0, 0, 0, 128, 128, 128), sum(abs(tC(p, i)) * exp(-tA(i) * 4096) for i in range(nJ+nU)))
assert all(all(abs(tX(i, k)) <= 64 for k in range(3)) for i in range(nJ+nU))
assert all(tM(s, 0) <= -mu - del0 for s in range(32))
assert all(tM(s, 1) <= eps for s in range(32))

def nT(m: Nat) -> Real:
    return 400 * nZ(m)
def nA(m: Nat) -> Real:
    return nT(m) ** 2
def nC(m: Nat) -> Real:
    return nZ(m) * nT(m) ** 3 / (pi * sqrt(pi))
hshare = sum(0.42 * nZ(m) / nT(m) * 4 for m in range(6))
def uD(i: Nat, j: Nat) -> Real:
    return sq3(uX(i, 0) - uX(j, 0), uX(i, 1) - uX(j, 1), uX(i, 2) - uX(j, 2))
eConst = Vnn - sum(nC(i) * sum(nC(j) * gC(nA(i), nA(j), nD(i, j)) for j in range(6)) for i in range(6)) / 2 - sum(nC(i) * sum(uC(j) * gS(nA(i), uA(j), sq3(nX(i, 0) - uX(j, 0), nX(i, 1) - uX(j, 1), nX(i, 2) - uX(j, 2))) for j in range(nU)) for i in range(6)) - sum(uC(i) * sum(uC(j) * -(gL(uA(i) * uA(j) / (uA(i) + uA(j)), uD(i, j)) * gS(uA(i), uA(j), uD(i, j))) for j in range(nU)) for i in range(nU)) / (8 * pi)
@table(bN, bN)
def bDel(a: Nat, b: Nat) -> Real:
    return bV(a, b) - bK(a, b) * sum(nC(m) * gC(bE(a, b), nA(m), sq3(bP(a, b, 0) - nX(m, 0), bP(a, b, 1) - nX(m, 1), bP(a, b, 2) - nX(m, 2))) for m in range(6))

nP = nG + (nM + nM)
nR = nQ - nP + nJ
hth = (1 - al) / 2
tt = hth - eps - 1.1 * hshare
@table(bT, bT)
def bCo(a: Nat, b: Nat) -> Real:
    return gC(bA(a), bA(b), bD(a, b))
@table(nQ + nG, bT)
def qSb(k: Nat, a: Nat) -> Real:
    return sum(qC(k, b) * bS(a, b) for b in range(ql(k)))
@table(nQ, bT)
def qCb(k: Nat, a: Nat) -> Real:
    return sum(qC(k, b) * bCo(a, b) for b in range(ql(k)))
@table(nQ, nQ + nG)
def qS(k: Nat, l: Nat) -> Real:
    return sum(qC(k, a) * qSb(l, a) for a in range(ql(k)))
@table(nQ + nJ, nQ + nJ)
def gam(i: Nat, j: Nat) -> Real:
    return ((sum(qC(i, a) * qCb(j, a) for a in range(ql(i))) if j < nQ else jW(j - nQ) * qCb(i, jI(j - nQ))) if i < nQ else jW(i - nQ) * (qCb(j, jI(i - nQ)) if j < nQ else jW(j - nQ) * bCo(jI(j - nQ), jI(i - nQ)))) / (4 * pi * tt)
def cC(k: Nat, i: Nat) -> Real: ...
@table(nP, nR)
def cW(k: Nat, i: Nat) -> Real:
    return 2 * gam(k, nP + i) + sum(gam(k, l) * cC(l, i) for l in range(nP)) + (0 if k < nG else cC(k, i))
@table(bN, nU)
def wK(a: Nat, m: Nat) -> Real:
    return uC(m) * exp(-(uA(m) * bA(a) / (uA(m) + bA(a)) * sq3(uX(m, 0) - bX(a, 0), uX(m, 1) - bX(a, 1), uX(m, 2) - bX(a, 2))))
@table(bN, nU)
def wE(a: Nat, m: Nat) -> Real:
    return uA(m) + bA(a)
@table(bN, nU, 3)
def wP(a: Nat, m: Nat, k: Nat) -> Real:
    return (uA(m) * uX(m, k) + bA(a) * bX(a, k)) / (uA(m) + bA(a))
def wD(a: Nat, m: Nat, b: Nat) -> Real:
    return sq3(bX(b, 0) - wP(a, m, 0), bX(b, 1) - wP(a, m, 1), bX(b, 2) - wP(a, m, 2))
@table(nU, nU)
def sK(i: Nat, j: Nat) -> Real:
    return wt(i, j) * uC(i) * uC(j) * exp(-(uA(i) * uA(j) / (uA(i) + uA(j)) * uD(i, j)))
@table(nU, nU)
def sE(i: Nat, j: Nat) -> Real:
    return uA(i) + uA(j)
@table(nU, nU, 3)
def sP(i: Nat, j: Nat, k: Nat) -> Real:
    return (uA(i) * uX(i, k) + uA(j) * uX(j, k)) / (uA(i) + uA(j))
@table(bT, bN)
def hB(b: Nat, a: Nat) -> Real:
    return sum(wK(a, m) * gS(bA(b), wE(a, m), wD(a, m, b)) for m in range(nU)) + -hth * bL(a, b)
def hL(b: Nat, a: Nat) -> Real:
    return sum(wK(a, m) * (gL(bA(b) * wE(a, m) / (bA(b) + wE(a, m)), wD(a, m, b)) * gS(bA(b), wE(a, m), wD(a, m, b))) for m in range(nU))
@table(bN, bN)
def hU(a: Nat, b: Nat) -> Real:
    return bK(a, b) * sum(sum(sK(i, j) * gS(sE(i, j), bE(a, b), sq3(sP(i, j, 0) - bP(a, b, 0), sP(i, j, 1) - bP(a, b, 1), sP(i, j, 2) - bP(a, b, 2))) for j in range(i+1)) for i in range(nU)) if b <= a else 0
@table(bN, bN)
def hH(a: Nat, b: Nat) -> Real:
    return (hU(a, b) if b <= a else hU(b, a)) - hth * (hL(a, b) + hL(b, a)) + hth ** 2 * (gLL(bA(b) * bA(a) / (bA(b) + bA(a)), bD(b, a)) * bS(b, a))
@table(nG, bT)
def gB(k: Nat, b: Nat) -> Real:
    return sum(qC(nQ + k, a) * (hB(b, a) + -mu * bS(a, b)) for a in range(ql(nQ + k)))
@table(nQ + nG, nG)
def gQ2(l: Nat, k: Nat) -> Real:
    return sum(qC(l, b) * gB(k, b) for b in range(ql(l)))
@table(nG, bN)
def gH(k: Nat, a: Nat) -> Real:
    return sum(qC(nQ + k, b) * (hH(a, b) - mu * (hB(a, b) + hB(b, a)) + mu ** 2 * bS(a, b)) for b in range(ql(nQ + k)))
@table(nG, bN)
def gD(k: Nat, a: Nat) -> Real:
    return sum(qC(nQ + k, b) * bDel(a, b) for b in range(ql(nQ + k)))
def rB(k: Nat, l: Nat) -> Real: ...
def sg(l: Nat) -> Real:
    return 0 if l < nG else 1 if l < nP else -1 if l < nP + nM else 0
@table(nG, nQ)
def rE(k: Nat, l: Nat) -> Real:
    return sg(l) * qS(l, nQ + k) if nG <= l and l < nP + nM else rB(k, l)
@table(nG, nQ)
def rS(k: Nat, l: Nat) -> Real:
    return sum(rE(k, m) * qS(l, m) for m in range(nQ))
@table(nG, nG)
def fM(i: Nat, j: Nat) -> Real:
    return gQ2(nQ + i, j) - 11 * sum(qC(nQ + i, a) * gD(j, a) for a in range(ql(nQ + i))) - (sum(qC(nQ + i, a) * gH(j, a) for a in range(ql(nQ + i))) + 2 * sum(rE(i, l) * gQ2(l, j) for l in range(nQ)) + sum(rE(i, l) * rS(j, l) for l in range(nQ))) / del0 + sum(sg(l) * (qS(l, nQ + i) * qS(l, nQ + j)) - (0 if l < nP + nM else rE(i, l) * rE(j, l)) for l in range(nQ))
assert 0 < tt and nP + nM <= nQ
assert psd(nG, lambda i, j: qS(i, nQ + j) - (0.000001 if i == j else 0))
assert psd(nG, lambda i, j: fM(i, j))
assert psd(nR, lambda i, j: (1 if i == j else 0) - gam(nP + i, nP + j) - sum(cC(k, i) * cW(k, j) for k in range(nP)))

tau = exp(par(5))
al2 = al - 4 * zz / tau
u0 = 1 / (4 * al2) + zz
assert 0 < al2
def eCov(k0: Real, k1: Real, k2: Real, a: Real, b: Real, c: Real, d: Real) -> Real:
    return a * (k0 * c + k2 * d) + b * (k2 * c + k1 * d)
def bUp(n: Nat, x: Real, e: Real, F: Real) -> Real:
    return ((2 * real(n) + 1) * F - e) / (2 * x) if tiny < x else boys(n + 1, x)
def eDiv(uu: Real, uv: Real, pp: Real, pq: Real, n: Real, F0: Real, F1: Real, F2: Real) -> Real:
    return n * F0 - uv / uu * (2 * pq + 3 / 2 * uv) * F1 + (uv / uu) ** 2 * pp * F2
def eFour(a: Real, b: Real, c: Real, d: Real) -> Real:
    return a * b + 2 * c * d + 3 / 2 * c ** 2
def eQ(a: Real, b: Real, c: Real, s00: Real, s01: Real, s02: Real, s10: Real, s11: Real, s12: Real) -> Real:
    return a * sq3(s00, s01, s02) + b * sq3(s10, s11, s12) + 2 * c * (s00 * s10 + s01 * s11 + s02 * s12)
def eA2(a: Real, b: Real, c: Real, d: Real, e: Real, f: Real, k0: Real, k1: Real, k2: Real, s00: Real, s01: Real, s02: Real, s10: Real, s11: Real, s12: Real, t00: Real, t01: Real, t02: Real, t10: Real, t11: Real, t12: Real, m00: Real, m01: Real, m02: Real, m10: Real, m11: Real, m12: Real) -> Real:
    r0 = m00 - m10
    r1 = m01 - m11
    r2 = m02 - m12
    pp = sq3(r0, r1, r2)
    uu = k0 - k2 - k2 + k1
    x = pp / uu
    F0 = b0(x)
    pre = 2 / sqrt(pi * uu)
    v00x = a * (m00 - s00) + c * (m10 - s10)
    v01x = a * (m01 - s01) + c * (m11 - s11)
    v02x = a * (m02 - s02) + c * (m12 - s12)
    n0 = sq3(v00x, v01x, v02x) + 3 / 2 * eCov(k0, k1, k2, a, c, a, c)
    v10x = c * (m00 - s00) + b * (m10 - s10)
    v11x = c * (m01 - s01) + b * (m11 - s11)
    v12x = c * (m02 - s02) + b * (m12 - s12)
    n1 = sq3(v10x, v11x, v12x) + 3 / 2 * eCov(k0, k1, k2, c, b, c, b)
    ka = u0 + 3 * al * (a + b)
    return ka - 2 * al * (n0 + n1) - pre * F0
def eA4(a: Real, b: Real, c: Real, d: Real, e: Real, f: Real, k0: Real, k1: Real, k2: Real, s00: Real, s01: Real, s02: Real, s10: Real, s11: Real, s12: Real, t00: Real, t01: Real, t02: Real, t10: Real, t11: Real, t12: Real, m00: Real, m01: Real, m02: Real, m10: Real, m11: Real, m12: Real) -> Real:
    r0 = m00 - m10
    r1 = m01 - m11
    r2 = m02 - m12
    pp = sq3(r0, r1, r2)
    uu = k0 - k2 - k2 + k1
    x = pp / uu
    F0 = b0(x)
    pre = 2 / sqrt(pi * uu)
    v00x = a * (m00 - s00) + c * (m10 - s10)
    v01x = a * (m01 - s01) + c * (m11 - s11)
    v02x = a * (m02 - s02) + c * (m12 - s12)
    n0 = sq3(v00x, v01x, v02x) + 3 / 2 * eCov(k0, k1, k2, a, c, a, c)
    v10x = c * (m00 - s00) + b * (m10 - s10)
    v11x = c * (m01 - s01) + b * (m11 - s11)
    v12x = c * (m02 - s02) + b * (m12 - s12)
    n1 = sq3(v10x, v11x, v12x) + 3 / 2 * eCov(k0, k1, k2, c, b, c, b)
    v20x = d * (m00 - t00) + f * (m10 - t10)
    v21x = d * (m01 - t01) + f * (m11 - t11)
    v22x = d * (m02 - t02) + f * (m12 - t12)
    n2 = sq3(v20x, v21x, v22x) + 3 / 2 * eCov(k0, k1, k2, d, f, d, f)
    v30x = f * (m00 - t00) + e * (m10 - t10)
    v31x = f * (m01 - t01) + e * (m11 - t11)
    v32x = f * (m02 - t02) + e * (m12 - t12)
    n3 = sq3(v30x, v31x, v32x) + 3 / 2 * eCov(k0, k1, k2, f, e, f, e)
    ka = u0 + 3 * al * (a + b)
    kb = u0 + 3 * al * (d + e)
    ex = exp(-x)
    F1 = bUp(0, x, ex, F0)
    F2 = bUp(1, x, ex, F1)
    d0 = pre * eDiv(uu, eCov(k0, k1, k2, a, c, 1, -1), pp, v00x * r0 + v01x * r1 + v02x * r2, n0, F0, F1, F2)
    d1 = pre * eDiv(uu, eCov(k0, k1, k2, c, b, 1, -1), pp, v10x * r0 + v11x * r1 + v12x * r2, n1, F0, F1, F2)
    d2 = pre * eDiv(uu, eCov(k0, k1, k2, d, f, 1, -1), pp, v20x * r0 + v21x * r1 + v22x * r2, n2, F0, F1, F2)
    d3 = pre * eDiv(uu, eCov(k0, k1, k2, f, e, 1, -1), pp, v30x * r0 + v31x * r1 + v32x * r2, n3, F0, F1, F2)
    return ka * kb - 2 * al * kb * (n0 + n1) - 2 * al * ka * (n2 + n3) - (ka + kb) * (pre * F0) + 2 / uu * ex * boys(0, -x) + 2 * al * (d0 + d1 + d2 + d3) + 4 * al ** 2 * (eFour(n0, n2, eCov(k0, k1, k2, a, c, d, f), v00x * v20x + v01x * v21x + v02x * v22x) + eFour(n0, n3, eCov(k0, k1, k2, a, c, f, e), v00x * v30x + v01x * v31x + v02x * v32x) + eFour(n1, n2, eCov(k0, k1, k2, c, b, d, f), v10x * v20x + v11x * v21x + v12x * v22x) + eFour(n1, n3, eCov(k0, k1, k2, c, b, f, e), v10x * v30x + v11x * v31x + v12x * v32x))
def eF(md: Nat, a: Real, b: Real, c: Real, d: Real, e: Real, f: Real, s00: Real, s01: Real, s02: Real, s10: Real, s11: Real, s12: Real, t00: Real, t01: Real, t02: Real, t10: Real, t11: Real, t12: Real) -> Real:
    dt = (a + d) * (b + e) - (c + f) * (c + f)
    k0 = (b + e) / dt
    k1 = (a + d) / dt
    k2 = -(c + f) / dt
    g0 = a * s00 + c * s10 + (d * t00 + f * t10)
    h0 = c * s00 + b * s10 + (f * t00 + e * t10)
    m00 = k0 * g0 + k2 * h0
    m10 = k2 * g0 + k1 * h0
    g1 = a * s01 + c * s11 + (d * t01 + f * t11)
    h1 = c * s01 + b * s11 + (f * t01 + e * t11)
    m01 = k0 * g1 + k2 * h1
    m11 = k2 * g1 + k1 * h1
    g2 = a * s02 + c * s12 + (d * t02 + f * t12)
    h2 = c * s02 + b * s12 + (f * t02 + e * t12)
    m02 = k0 * g2 + k2 * h2
    m12 = k2 * g2 + k1 * h2
    uu = k0 - k2 - k2 + k1
    th = tau / (1 + tau * uu)
    p0 = k0 - k2
    p1 = k2 - k1
    l0 = k0 - th * (p0 * p0)
    l1 = k1 - th * (p1 * p1)
    l2 = k2 - th * (p0 * p1)
    z00 = m00 - p0 * (th * (m00 - m10))
    z01 = m01 - p0 * (th * (m01 - m11))
    z02 = m02 - p0 * (th * (m02 - m12))
    z10 = m10 - p1 * (th * (m00 - m10))
    z11 = m11 - p1 * (th * (m01 - m11))
    z12 = m12 - p1 * (th * (m02 - m12))
    pf = sqrt(1 - th * uu) ** 3 * exp(-th * sq3(m00 - m10, m01 - m11, m02 - m12))
    return exp(-eQ(a, b, c, m00 - s00, m01 - s01, m02 - s02, m10 - s10, m11 - s11, m12 - s12) + -eQ(d, e, f, m00 - t00, m01 - t01, m02 - t02, m10 - t10, m11 - t11, m12 - t12)) * sqrt(pi ** 2 / dt) ** 3 * ((eA2(a, b, c, d, e, f, k0, k1, k2, s00, s01, s02, s10, s11, s12, t00, t01, t02, t10, t11, t12, m00, m01, m02, m10, m11, m12) - pf * eA2(a, b, c, d, e, f, l0, l1, l2, s00, s01, s02, s10, s11, s12, t00, t01, t02, t10, t11, t12, z00, z01, z02, z10, z11, z12)) / zz - 1 if md == 0 else (eA4(a, b, c, d, e, f, k0, k1, k2, s00, s01, s02, s10, s11, s12, t00, t01, t02, t10, t11, t12, m00, m01, m02, m10, m11, m12) - pf * eA4(a, b, c, d, e, f, l0, l1, l2, s00, s01, s02, s10, s11, s12, t00, t01, t02, t10, t11, t12, z00, z01, z02, z10, z11, z12)) / zz - eA2(a, b, c, d, e, f, k0, k1, k2, s00, s01, s02, s10, s11, s12, t00, t01, t02, t10, t11, t12, m00, m01, m02, m10, m11, m12) if md == 1 else (1 - pf) / zz)
def yl(i: Nat, p: Nat) -> Real: ...
def yX(i: Nat, p: Nat, k: Nat) -> Real: ...
def yC(i: Nat) -> Real: ...
def xC(k: Nat, a: Nat) -> Real: ...
@table(nY, 2)
def yA(i: Nat, p: Nat) -> Real:
    return exp(yl(i, p))
@table(nY)
def yT(i: Nat) -> Real:
    return abs(yl(i, 2))
@table(mN, mN)
def mM(a: Nat, b: Nat) -> Real:
    return sum(qC(nG + (nM + k), a) * qC(nG + (nM + k), b) + (xC(k, a) * qC(nG + (nM + nM + k), b) + qC(nG + (nM + nM + k), a) * xC(k, b)) / 2 for k in range(nM))
def yy(i: Nat, j: Nat) -> Real:
    return eF(1, yA(i, 0) + yT(i), yA(i, 1) + yT(i), -yT(i), yA(j, 0) + yT(j), yA(j, 1) + yT(j), -yT(j), yX(i, 0, 0), yX(i, 0, 1), yX(i, 0, 2), yX(i, 1, 0), yX(i, 1, 1), yX(i, 1, 2), yX(j, 0, 0), yX(j, 0, 1), yX(j, 0, 2), yX(j, 1, 0), yX(j, 1, 1), yX(j, 1, 2))
def ym(i: Nat, a: Nat, b: Nat) -> Real:
    return eF(0, yA(i, 0) + yT(i), yA(i, 1) + yT(i), -yT(i), bA(a), bA(b), 0, yX(i, 0, 0), yX(i, 0, 1), yX(i, 0, 2), yX(i, 1, 0), yX(i, 1, 1), yX(i, 1, 2), bX(a, 0), bX(a, 1), bX(a, 2), bX(b, 0), bX(b, 1), bX(b, 2))
yYY = sum(sum(wt(i, j) * (yC(i) * yy(i, j) * yC(j)) for j in range(i+1)) for i in range(nY))
yYM = sum(sum(sum(yC(i) * ym(i, a, b) * mM(a, b) for b in range(mN)) for a in range(mN)) for i in range(nY))
def mm(a: Nat, b: Nat, c: Nat, d: Nat) -> Real:
    return eF(2, bA(a), bA(b), 0, bA(c), bA(d), 0, bX(a, 0), bX(a, 1), bX(a, 2), bX(b, 0), bX(b, 1), bX(b, 2), bX(c, 0), bX(c, 1), bX(c, 2), bX(d, 0), bX(d, 1), bX(d, 2))
yMM = sum(sum(wt(i, j) * (mM(i // mN, i % mN) * mm(i // mN, i % mN, j // mN, j % mN) * mM(j // mN, j % mN)) for j in range(i+1)) for i in range(mN * mN))
def xN(k: Nat) -> Real:
    return sum(xC(k, a) * sum(xC(k, b) * bS(a, b) for b in range(mN)) for a in range(mN))
xcost = 10.5 * u0 + yYY + yMM - 2 * yYM + sum(xN(k) for k in range(nM)) / 2

lower = eConst + 21 * mu - xcost - 2 * sum(qS(nG + k, nG + k) for k in range(nM))
assert all(ql(nG + (nM + k)) == mN and ql(nG + (nM + nM + k)) == mN for k in range(nM))

def vn() -> Nat: ...
vN = vn()
def vl(i: Nat) -> Real: ...
def vX(i: Nat, k: Nat) -> Real: ...
@table(vN)
def vA(i: Nat) -> Real:
    return exp(vl(i))
def vD(i: Nat, j: Nat) -> Real:
    return sq3(vX(i, 0) - vX(j, 0), vX(i, 1) - vX(j, 1), vX(i, 2) - vX(j, 2))
@table(vN, vN)
def vK(i: Nat, j: Nat) -> Real:
    return exp(-(vA(i) * vA(j) / (vA(i) + vA(j)) * vD(i, j)))
@table(vN, vN)
def vE(i: Nat, j: Nat) -> Real:
    return vA(i) + vA(j)
@table(vN, vN, 3)
def vP(i: Nat, j: Nat, k: Nat) -> Real:
    return (vA(i) * vX(i, k) + vA(j) * vX(j, k)) / (vA(i) + vA(j))
@table(vN, vN)
def vS(i: Nat, j: Nat) -> Real:
    return gS(vA(i), vA(j), vD(i, j))
def vL(i: Nat, j: Nat) -> Real:
    return gL(vA(i) * vA(j) / (vA(i) + vA(j)), vD(i, j)) * vS(i, j)
def vV(i: Nat, j: Nat) -> Real:
    return vK(i, j) * sum(nZ(m) * gV(vE(i, j), sq3(vP(i, j, 0) - nX(m, 0), vP(i, j, 1) - nX(m, 1), vP(i, j, 2) - nX(m, 2))) for m in range(6))
def vC0(i: Nat, a: Nat) -> Real: ...
def vw0(i: Nat) -> Real: ...
vws = sum(vw0(i) for i in range(vN))
@table(vN)
def vw(i: Nat) -> Real:
    return 10.5 / vws * vw0(i)
@table(vN, vN)
def vSC(i: Nat, a: Nat) -> Real:
    return sum(vC0(i, b) * vS(a, b) for b in range(vN))
@table(vN, vN)
def vO(i: Nat, j: Nat) -> Real:
    return sum(vC0(i, a) * vSC(j, a) for a in range(vN))
def vId(i: Nat, a: Nat) -> Real:
    return 1 if i == a else 0
@table(vN, 4, vN)
def vU(i: Nat, p: Nat, a: Nat) -> Real:
    return (sum(vU(a, 3, b) * vO(b, i) for b in range(vN)) if a < i else 0) if p == 0 else vId(i, a) - sum(vU(i, p - 1, j) * vU(j, 3, a) for j in range(i)) if p == 1 else sum(vU(i, p - 1, b) * vO(a, b) for b in range(vN)) if p == 2 else 1 / sqrt(sum(vU(i, p - 2, b) * vU(i, p - 1, b) for b in range(vN))) * vU(i, p - 2, a)
@table(vN, 4, vN)
def vT(i: Nat, p: Nat, a: Nat) -> Real:
    return sum(vU(i, p, j) * vC0(j, a) for j in range(vN))
@table(vN, vN)
def vg(a: Nat, b: Nat) -> Real:
    return sum(vw(i) * (vT(i, 3, a) * vT(i, 3, b)) for i in range(vN))
@table(vN, vN)
def vr(a: Nat, b: Nat) -> Real:
    return sum(sqrt(vw(i)) * (vT(i, 3, a) * vT(i, 3, b)) for i in range(vN))
def vI(a: Nat, b: Nat, c: Nat, d: Nat) -> Real:
    return vK(a, b) * (vK(c, d) * gC(vE(c, d), vE(a, b), sq3(vP(c, d, 0) - vP(a, b, 0), vP(c, d, 1) - vP(a, b, 1), vP(c, d, 2) - vP(a, b, 2))))
def vF(a: Nat, b: Nat, c: Nat, d: Nat) -> Real:
    return (4 * vg(a, b) * vg(c, d) - vr(a, c) * vr(b, d) - vr(a, d) * vr(b, c)) * vI(a, b, c, d)
@table(vN, vN)
def vH(a: Nat, c: Nat) -> Real:
    return sum(wt(a, b) * sum(wt(c, d) * vF(a, b, c, d) for d in range(c+1)) for b in range(a+1)) if c < a + 1 else 0
upB = Vnn + sum(sum(vg(a, b) * -vL(a, b) for b in range(vN)) for a in range(vN)) - 2 * sum(sum(vg(a, b) * vV(a, b) for b in range(vN)) for a in range(vN)) + sum(sum(wt(a, c) * vH(a, c) for c in range(a+1)) for a in range(vN)) / 2
assert 0 < vws
assert all(0 <= vw(i) and vw(i) <= 1 for i in range(vN))
assert all(0 < sum(vU(i, 1, b) * vU(i, 2, b) for b in range(vN)) for i in range(vN))

assert show(upB) < -93.807
assert -97.977 <= show(lower)
```

The certificate's arrays, by value or by size: sz = [295, 3731, 68, 72, 30, 234, 2238, 112, 1996]; par: 6; bl: 3731; bX: 3731 × 3; ql: 306; qC: 306 × 3731; yl: 1996 × 3; yX: 1996 × 2 × 3; yC: 1996; xC: 30 × 68; ul: 112; uX: 112 × 3; uC: 112; jI: 2238; jS: 2238; tr: 204320; cC: 132 × 2340; rB: 72 × 234; vn = 136; vl: 136; vX: 136 × 3; vC0: 136 × 136; vw0: 136.

The calls to `show` printed:

```text
[-93.81025617484864908254118 +/- 1.77e-15]
[-97.96476831067295745684907 +/- 2.30e-11]
```

## Proof

Comments that start with `-->` or `/->` are Lean's own output: what is new in the first goal and its hypotheses before the next tactic, apart from very long entries. In them, … is a subterm that hasn't changed since that goal or hypothesis was last shown.

```lean
-- Left out here: 976 repetitive declarations (Config, unit, unitOf, …, pt).
section
noncomputable section
namespace MU
open QM Finset Numerics Real
lemma nsq (x y : Space) : ‖x-y‖^2 = sq3 (x 0-y 0) (x 1-y 1) (x 2-y 2) := by
  rw [EuclideanSpace.norm_sq_eq]; simp [Fin.sum_univ_three, sq3, sq]
lemma ptd (X Y) : ‖pt X-pt Y‖^2 = sq3 (X 0-Y 0) (X 1-Y 1) (X 2-Y 2) := nsq _ _
def gs (a : ℝ) (A x : Space) : ℝ := exp (-a*‖x-A‖^2)
def lg (a : ℝ) (A x : Space) : ℝ := gL a (‖x-A‖^2) * gs a A x
def ip (f g : Fn) : ℝ := ∫ x, f x*g x
def co (f g : Fn) : ℝ := ∫ x, ∫ y, f x*g y/‖x-y‖
def ki (f g : Fn) : ℝ := 2*form₁ (fun _ => 0) f g
def po (V f g : Fn) : ℝ := ∫ x, V x*(f x*g x)
def lin {E : Type} (n : ℕ) (c : ℕ → ℝ) (u : ℕ → E → ℝ) (x : E) : ℝ := ∑ i ∈ range n, c i*u i x
section
variable {E : Type} [NormedAddCommGroup E] [NormedSpace ℝ E]
lemma tlin {n c} {u : ℕ → E → ℝ} (h : ∀ i, Trial (u i)) : Trial (lin n c u) := by unfold lin; fun_prop
structure Bil (B : (E → ℝ) → (E → ℝ) → ℝ) : Prop where
  comm : ∀ f g, Trial f → Trial g → B f g = B g f
  add : ∀ f g h, Trial f → Trial g → Trial h → B (fun x => f x+g x) h = B f h+B g h
  mul : ∀ (c : ℝ) f g, B (fun x => c*f x) g = c*B f g
variable {B : (E → ℝ) → (E → ℝ) → ℝ} (b : Bil B) {f g : E → ℝ} {u v : ℕ → E → ℝ}
include b
lemma Bil.sum {ι : Type} (s : Finset ι) (c : ι → ℝ) {u : ι → E → ℝ} (hu : ∀ i, Trial (u i)) (hf : Trial f) :
    B (fun x => ∑ i ∈ s, c i*u i x) f = ∑ i ∈ s, c i*B (u i) f := by
  classical
  induction s using Finset.induction with
  --> ⊢ B (fun x => ∑ i ∈ ∅, c i * u i x) f = ∑ i ∈ ∅, c i * B (u i) f
  | empty => simpa using b.mul 0 f f
  --> a : ι;  h : a ∉ s;  ih : B (fun x => ∑ i ∈ s, c i * u i x) f = ∑ i ∈ s, c i * B (u i) f
  --> ⊢ B (fun x => ∑ i ∈ insert a s, c i * u i x) f = ∑ i ∈ insert a s, c i * B (u i) f
  | insert a s h ih => simp only [sum_insert h]; /-> ⊢ B (fun x => c a * u a x + ∑ i ∈ s, c i * u i x) f = c a * B (u a) f + ∑ i ∈ s, c i * B (u i) f -/ rw [b.add _ _ _ (by fun_prop) (by fun_prop) hf, ih, b.mul]
lemma Bil.l {n c} (hu : ∀ i, Trial (u i)) (hf : Trial f) : B (lin n c u) f = ∑ i ∈ range n, c i*B (u i) f := b.sum _ _ hu hf
lemma Bil.r {n c} (hf : Trial f) (hu : ∀ i, Trial (u i)) : B f (lin n c u) = ∑ i ∈ range n, c i*B f (u i) := by
  rw [b.comm _ _ hf (tlin hu), b.l hu hf]; /-> ⊢ ∑ i ∈ range n, c i * B (u i) f = ∑ i ∈ range n, c i * B f (u i) -/ simp only [b.comm _ _ hf (hu _)]
lemma Bil.lr {n c m d} (hu : ∀ i, Trial (u i)) (hv : ∀ i, Trial (v i)) :
    B (lin n c u) (lin m d v) = ∑ i ∈ range n, c i*∑ j ∈ range m, d j*B (u i) (v j) := by
  rw [b.l hu (tlin hv)]; /-> ⊢ ∑ i ∈ range n, c i * B (u i) (lin m d v) = ∑ i ∈ range n, c i * ∑ j ∈ range m, d j * B (u i) (v j) -/ simp only [b.r (hu _) hv]
lemma Bil.sq (hf : Trial f) (hg : Trial g) (c : ℝ) :
    B (fun x => f x+c*g x) (fun x => f x+c*g x) = B f f+2*c*B g f+c^2*B g g := by
  have h : Trial fun x => f x+c*g x := by fun_prop
  have k := hg.const_mul c
  --> k : Trial fun x => c * g x
  rw [b.add _ _ _ hf k h, b.mul, b.comm _ _ hf h, b.comm _ _ hg h, b.add _ _ _ hf k hf, b.add _ _ _ hf k hg, b.mul, b.mul, b.comm _ _ hf hg]; /-> ⊢ B f f + c * B g f + c * (B g f + c * B g g) = B f f + 2 * c * B g f + c ^ 2 * B g g -/ ring
end
variable {a b : ℝ} {A B : Space} {f g V : Fn}
lemma ipc (f g) : ip f g = ip g f := by simp only [ip, mul_comm]
lemma ip0 (f) : 0 ≤ ip f f := integral_nonneg fun _ => mul_self_nonneg _
lemma bip : Bil ip := ⟨fun f g _ _ => ipc f g, fun f g h _ _ _ => by
  --> ⊢ ip (fun x => f x + g x) h = ip f h + ip g h
  simp only [ip, add_mul]; exact integral_add (by fun_prop) (by fun_prop), fun c f g => by simp only [ip, mul_assoc, integral_const_mul]⟩
lemma bpo (hV : Weight V) : Bil (po V) := ⟨fun f g _ _ => by simp only [po, mul_comm], fun f g h _ _ _ => by
  --> ⊢ po V (fun x => f x + g x) h = po V f h + po V g h
  simp only [po, add_mul, mul_add]; exact integral_add (by fun_prop) (by fun_prop), fun c f g => by simp only [po, mul_assoc, mul_left_comm _ c, integral_const_mul]⟩
lemma bki : Bil ki := ⟨fun f g _ _ => by unfold ki; rw [form₁_comm], fun f g h a b c => by
  --> ⊢ ki (fun x => f x + g x) h = ki f h + ki g h
  unfold ki; rw [form₁_add (by fun_prop) a b c]; ring, fun c f g => by unfold ki; rw [form₁_const_mul]; /-> ⊢ 2 * (c * form₁ (fun x => 0) f g) = c * (2 * form₁ (fun x => 0) f g) -/ ring⟩
lemma coprod (hf : Rapid f) (hg : Rapid g) : co f g = ∫ p : Space × Space, f p.1*g p.2/‖p.1-p.2‖ := by
  have : Integrable fun p : Space × Space => f p.1*g p.2/‖p.1-p.2‖ := by fun_prop
  exact (integral_prod _ this).symm
lemma bco : Bil co := by
  refine ⟨fun f g a b => ?_, fun f g h a b c => ?_, fun c f g => by simp only [co, mul_assoc, mul_div_assoc, integral_const_mul]⟩
  --> f g : Space → ℝ;  a : Trial f;  b : Trial g  ⊢ co f g = co g f
  · exact (posKernel_coulomb (u := fun f : {f : Fn // Trial f} => f.1) fun f => f.2.rapid).symm ⟨f,a⟩ ⟨g,b⟩
  --> f g h : Space → ℝ;  a : Trial f;  b : Trial g;  c : Trial h
  --> ⊢ co (fun x => f x + g x) h = co f h + co g h
  · rw [coprod (a.add b).rapid c.rapid, coprod a.rapid c.rapid, coprod b.rapid c.rapid]
    --> ⊢ ∫ (p : Space × Space), (f p.1 + g p.1) * h p.2 / ‖p.1 - p.2‖ = (∫ (p : Space × Space), f p.1 * h p.2 / ‖p.1 - p.2‖) + ∫ (p : Space × Space), g p.1 * h p.2 / ‖p.1 - p.2‖
    simp only [add_mul, add_div]; /-> ⊢ ∫ (p : Space × Space), f p.1 * h p.2 / ‖p.1 - p.2‖ + g p.1 * h p.2 / ‖p.1 - p.2‖ = … -/ exact integral_add (by fun_prop) (by fun_prop)
lemma co0 (hf : Trial f) : 0 ≤ co f f := coulomb_self_nonneg (by fun_prop) (by fun_prop)
lemma kie (f g) : ki f g = ∫ x, ∑ k, pd (unit k) f x*pd (unit k) g x := by
  simp only [ki, form₁, zero_mul, add_zero, ← sum_div, integral_div]; /-> ⊢ 2 * ((∫ (a : Space), ∑ i, pd (unit i) f a * pd (unit i) g a) / 2) = … -/ ring
lemma kis (f) : ki f f = ∫ x, gradSq f x := by simp only [kie, gradSq, sq]
lemma gr0 (f x) : 0 ≤ gradSq f x := by unfold gradSq; positivity
lemma ki0 (f) : 0 ≤ ki f f := by rw [kis]; /-> ⊢ 0 ≤ ∫ (x : Space), gradSq f x -/ exact integral_nonneg (gr0 f)
lemma gre (f) : gradientEnergy f = ki f f/2 := by simp only [kis, gradientEnergy, gradSq, pd, unit, ← sum_div, integral_div]
lemma kilap (hf : ∀ k, Trial (pd (unit k) f)) (hg : Trial g) : ki f g = -ip (lap f) g := by
  rw [kie, integral_finsetSum _ fun k _ => ((hf k).rapid.mul_slow (Rapid.pd hg _).slow).integrable]
  --> ⊢ ∑ i, ∫ (a : Space), pd (unit i) f a * pd (unit i) g a = -ip (lap f) g
  simp only [ip, lap, sum_mul, by_parts (hf _).tempered hg, sum_neg_distrib]
  --> ⊢ -∑ x, ∫ (x_1 : Space), pd (unit x) (pd (unit x) f) x_1 * g x_1 = -∫ (x : Space), ∑ i, pd (unit i) (pd (unit i) f) x * g x
  rw [integral_finsetSum _ fun k _ => ((Rapid.pd (hf k) _).mul_slow hg.slow).integrable]
lemma tgs (h : 0<a) : Trial (gs a A) := by unfold gs; fun_prop (disch := positivity)
lemma tlg (h : 0<a) : Trial (lg a A) := by have := tgs (A := A) h; unfold lg gL; /-> this : Trial (gs a A)  ⊢ Trial fun x => a * (4 * a * ‖x - A‖ ^ 2 - 6) * gs a A x -/ fun_prop
lemma pdgs (k) : pd (unit k) (gs a A) = fun x => -2*a*(x k-A k)*gs a A x := by
  ext x; unfold gs
  have : DifferentiableAt ℝ (fun y => ‖y-A‖^2) x := (differentiableAt_id.sub_const A).norm_sq ℝ
  rw [pd_exp (this.const_mul _), pd_const_mul, pd_norm_sq]; ring
lemma kigs (h : 0<a) (hg : Trial g) : ki (gs a A) g = -ip (lg a A) g := by
  have := tgs (A := A) h
  --> this : Trial (gs a A)
  rw [kilap (fun k => by rw [pdgs]; fun_prop) hg]; congr 2; ext x
  --> x : Space  ⊢ lap (gs a A) x = lg a A x
  have d : DifferentiableAt ℝ (gs a A) x := (((differentiableAt_id.sub_const A).norm_sq ℝ).const_mul _).exp
  have e (k) : pd (unit k) (fun y : Space => y k-A k) x = 1 := by
    rw [pd_sub (by fun_prop) (by fun_prop)]; /-> ⊢ pd (unit k) (fun y => y.ofLp k) x - pd (unit k) (fun y => A.ofLp k) x = 1 -/ simp [pd_coord, pd_const]
  have e2 (k) : pd (unit k) (pd (unit k) (gs a A)) x = (-2*a+4*a^2*(x k-A k)^2)*gs a A x := by
    rw [pdgs, pd_mul (by fun_prop) d, pd_const_mul, e, pdgs]; /-> ⊢ -2 * a * 1 * gs a A x + -2 * a * (x.ofLp k - A.ofLp k) * (fun x => -2 * a * (x.ofLp k - A.ofLp k) * gs a A x) x = … -/ ring
  simp only [lap, e2, Fin.sum_univ_three, lg, gL, nsq, sq3]; /-> ⊢ (-2 * a + 4 * a ^ 2 * (x.ofLp 0 - A.ofLp 0) ^ 2) * gs a A x + (-2 * a + 4 * a ^ 2 * (x.ofLp 1 - A.ofLp 1) ^ 2) * gs a A x + (-2 * a + 4 * a ^ 2 * (x.ofLp 2 - A.ofLp 2) ^ 2) * gs a A x = a * (4 * a * ((x.ofLp 0 - A.ofLp 0) * (x.ofLp 0 - A.ofLp 0) + (x.ofLp 1 - A.ofLp 1) * (x.ofLp 1 - A.ofLp 1) + (x.ofLp 2 - A.ofLp 2) * (x.ofLp 2 - A.ofLp 2)) - 6) * gs a A x -/ ring
lemma gsh : gs a A = fun x => hermiteGauss a 0 (A-x) := by ext x; rw [hermiteGauss_zero, norm_sub_rev]; /-> x : Space  ⊢ gs a A x = rexp (-a * ‖x - A‖ ^ 2) -/ rfl
lemma gder (p x : ℝ) : qm_gauss_derivative 0 p x = 1 ∧ qm_gauss_derivative 2 p x = 4*p^2*x^2-2*p ∧ qm_gauss_derivative 4 p x = 16*p^4*x^4-48*p^3*x^2+12*p^2 := by
  refine ⟨?_,?_,?_⟩ <;> simp [qm_gauss_derivative] <;> ring
lemma lgh : lg a A = lin 3 (fun _ => 1) fun i x => hermiteGauss a (fun k => if k.val=i then 2 else 0) (A-x) := by
  ext x; simp [lin, sum_range_succ, hermiteGauss, Fin.prod_univ_three, gder, lg, gs, norm_sub_rev A x]
  --> x : Space
  --> ⊢ gL a (‖x - A‖ ^ 2) * rexp (-(a * ‖x - A‖ ^ 2)) = (4 * a ^ 2 * (A.ofLp 0 - x.ofLp 0) ^ 2 - 2 * a) * rexp (-(a * ‖x - A‖ ^ 2)) + (4 * a ^ 2 * (A.ofLp 1 - x.ofLp 1) ^ 2 - 2 * a) * rexp (-(a * ‖x - A‖ ^ 2)) + (4 * a ^ 2 * (A.ofLp 2 - x.ofLp 2) ^ 2 - 2 * a) * rexp (-(a * ‖x - A‖ ^ 2))
  simp only [gL, nsq, sq3]; ring
lemma th (h : 0<a) {l} : Trial fun x => hermiteGauss a l (A-x) := by fun_prop (disch := positivity)
lemma gSe (ha : 0<a) (hb : 0<b) (r) : gS a b r = √(π/(a+b))^3*exp (-(a*b/(a+b)*r)) := by
  rw [pow_succ, sq_sqrt (by positivity)]; /-> ⊢ gS a b r = π / (a + b) * √(π / (a + b)) * rexp (-(a * b / (a + b) * r)) -/ rfl
lemma ipS (ha : 0<a) (hb : 0<b) : ip (gs a A) (gs b B) = gS a b (‖A-B‖^2) := by
  rw [gsh, gsh, ip, hermiteGauss_overlap ha hb.le, gSe ha hb]; /-> ⊢ (-1) ^ (0 0 + 0 1 + 0 2) * √(π / (a + b)) ^ 3 * hermiteGauss (a * b / (a + b)) (0 + 0) (A - B) = √(π / (a + b)) ^ 3 * rexp (-(a * b / (a + b) * ‖A - B‖ ^ 2)) -/ simp [hermiteGauss_zero]
lemma ipL (ha : 0<a) (hb : 0<b) : ip (lg a A) (gs b B) = gL (a*b/(a+b)) (‖A-B‖^2)*gS a b (‖A-B‖^2) := by
  rw [lgh, gsh, bip.l (fun _ => th ha) (th hb), gSe ha hb]
  --> ⊢ (∑ i ∈ range 3, 1 * ip (fun x => hermiteGauss a (fun k => if ↑k = i then 2 else 0) (A - x)) fun x => hermiteGauss b 0 (B - x)) = gL (a * b / (a + b)) (‖A - B‖ ^ 2) * (√(π / (a + b)) ^ 3 * rexp (-(a * b / (a + b) * ‖A - B‖ ^ 2)))
  simp only [ip, hermiteGauss_overlap ha hb.le]; generalize a*b/(a+b)=m; generalize √(π/(a+b))=s
  --> m s : ℝ
  --> ⊢ ∑ x ∈ range 3, 1 * ((-1) ^ (0 0 + 0 1 + 0 2) * s ^ 3 * hermiteGauss m ((fun k => if ↑k = x then 2 else 0) + 0) (A - B)) = gL m (‖A - B‖ ^ 2) * (s ^ 3 * rexp (-(m * ‖A - B‖ ^ 2)))
  simp [sum_range_succ, hermiteGauss, Fin.prod_univ_three, gder]; simp only [gL, nsq, sq3]; ring
lemma ipLL (ha : 0<a) (hb : 0<b) : ip (lg a A) (lg b B) = gLL (a*b/(a+b)) (‖A-B‖^2)*gS a b (‖A-B‖^2) := by
  rw [lgh, lgh, bip.lr (fun _ => th ha) (fun _ => th hb), gSe ha hb]
  --> ⊢ (∑ i ∈ range 3, 1 * ∑ j ∈ range 3, 1 * ip (fun x => hermiteGauss a (fun k => if ↑k = i then 2 else 0) (A - x)) fun x => hermiteGauss b (fun k => if ↑k = j then 2 else 0) (B - x)) = gLL (a * b / (a + b)) (‖A - B‖ ^ 2) * (√(π / (a + b)) ^ 3 * rexp (-(a * b / (a + b) * ‖A - B‖ ^ 2)))
  simp only [ip, hermiteGauss_overlap ha hb.le]; generalize a*b/(a+b)=m; generalize √(π/(a+b))=s
  --> m s : ℝ
  --> ⊢ ∑ x ∈ range 3, 1 * ∑ x_1 ∈ range 3, 1 * ((-1) ^ (((if ↑0 = x_1 then 2 else 0) + if ↑1 = x_1 then 2 else 0) + if ↑2 = x_1 then 2 else 0) * s ^ 3 * hermiteGauss m ((fun k => if ↑k = x then 2 else 0) + fun k => if ↑k = x_1 then 2 else 0) (A - B)) = gLL m (‖A - B‖ ^ 2) * (s ^ 3 * rexp (-(m * ‖A - B‖ ^ 2)))
  simp [sum_range_succ, hermiteGauss, Fin.prod_univ_three, gder]; simp only [gLL, nsq, sq3]; ring
lemma b0e (x) : b0 x = boys 0 x := by
  unfold b0; dsimp only; split_ifs with h
  --> h : tiny < x  ⊢ rpi * erf √x / (√x + √x) = boys 0 x
  · have hx : 0<x := lt_trans (by norm_num [tiny]) h
    have s : 0<√x := by positivity
    have h1 := softCoulomb_eq_boys 1 √x
    --> h1 : softCoulomb 1 √x = 2 * 1 / √π * boys 0 (1 ^ 2 * √x ^ 2)
    rw [softCoulomb_eq_erf _ s.ne'] at h1
    --> h1 : erf (1 * √x) / √x = 2 * 1 / √π * boys 0 (1 ^ 2 * √x ^ 2)
    simp only [one_pow, one_mul, sq_sqrt hx.le] at h1
    --> h1 : erf √x / √x = 2 * 1 / √π * boys 0 x
    have : 0<√π := by positivity
    unfold rpi; field_simp at h1 ⊢; /-> h1 : erf √x * √π = √x * 2 * boys 0 x  ⊢ erf √x * √π = √x * boys 0 x * (1 + 1) -/ linarith
  --> h : ¬tiny < x  ⊢ boys 0 x = boys 0 x
  · rfl
lemma hc0 : hermiteCoulomb 0 a 0 A = boys 0 (a*‖A‖^2) := by
  simp only [hermiteCoulomb, boys, hermiteGauss_zero]; congr 1; ext w; simp; ring
lemma coG (ha : 0<a) (hb : 0<b) : co (gs a A) (gs b B) = gC a b (‖A-B‖^2) := by
  rw [gsh, gsh, co, hermiteGauss_repulsion ha hb]; /-> ⊢ 2 * π ^ 2 * √(π / (a + b)) / (a * b) * ((-1) ^ (0 0 + 0 1 + 0 2) * hermiteCoulomb 0 (a * b / (a + b)) (0 + 0) (A - B)) = gC a b (‖A - B‖ ^ 2) -/ simp [hc0, gC, b0e, kc]
lemma ipV (ha : 0<a) : ip (fun x => 1/‖x-B‖) (gs a A) = gV a (‖A-B‖^2) := by
  rw [gsh, ip, hermiteGauss_coulomb ha]; /-> ⊢ 2 * π / a * hermiteCoulomb 0 a 0 (A - B) = gV a (‖A - B‖ ^ 2) -/ simp [hc0, gV, b0e]
lemma gmul (ha : 0<a) (hb : 0<b) (X Y x) : gs a (pt X) x*gs b (pt Y) x =
    exp (-(a*b/(a+b)*sq3 (X 0-Y 0) (X 1-Y 1) (X 2-Y 2)))*gs (a+b) (pt fun k => (a*X k+b*Y k)/(a+b)) x := by
  simp only [gs, ← exp_add, nsq]; congr 1; simp [pt, sq3]; field_simp; /-> ⊢ (-(a * ((x.ofLp 0 - X 0) ^ 2 + (x.ofLp 1 - X 1) ^ 2 + (x.ofLp 2 - X 2) ^ 2)) + -(b * ((x.ofLp 0 - Y 0) ^ 2 + (x.ofLp 1 - Y 1) ^ 2 + (x.ofLp 2 - Y 2) ^ 2))) * (a + b) ^ 2 = -(a * b * (a + b) * ((X 0 - Y 0) ^ 2 + (X 1 - Y 1) ^ 2 + (X 2 - Y 2) ^ 2)) + (-b + -a) * ((x.ofLp 0 * (a + b) - (a * X 0 + b * Y 0)) ^ 2 + (x.ofLp 1 * (a + b) - (a * X 1 + b * Y 1)) ^ 2 + (x.ofLp 2 * (a + b) - (a * X 2 + b * Y 2)) ^ 2) -/ ring
def Vn (x : Space) : ℝ := ∑ i ∈ range 6, nZ i*(1/‖x-pt (nX i)‖)
@[fun_prop] lemma wVn : Weight Vn := by unfold Vn; fun_prop
lemma ipVn (hf : Trial f) : ip Vn f = ∑ i ∈ range 6, nZ i*ip (fun x => 1/‖x-pt (nX i)‖) f := by
  simp only [ip, Vn, sum_mul, mul_assoc]; rw [integral_finsetSum _ fun _ _ => by fun_prop]; /-> ⊢ ∑ i ∈ range 6, ∫ (a : Space), nZ i * (1 / ‖a - pt (nX i)‖ * f a) = ∑ i ∈ range 6, nZ i * ∫ (x : Space), 1 / ‖x - pt (nX i)‖ * f x -/ simp only [integral_const_mul]
lemma elec (f) : electrostatic nuclei f = Vnn+co f f/2-ip Vn f := by
  have h : nuclei = [0,1,2,3,4,5].map fun i => (nZ i, pt (nX i)) := by simp [nuclei, nZ, nX, pt, v3]
  have d (i j) : √(nD i j) = ‖pt (nX i)-pt (nX j)‖ := by rw [nD, ← ptd, sqrt_sq (norm_nonneg _)]
  unfold electrostatic ip; rw [h]; congr 2
  --> ⊢ nuclearRepulsion (List.map (fun i => (nZ i, pt (nX i))) [0, 1, 2, 3, 4, 5]) = Vnn
  · simp [nuclearRepulsion, Vnn, sum_range_succ, d]; ring
  --> ⊢ (fun r => (List.map (fun n => n.1 / ‖r - n.2‖) (List.map (fun i => (nZ i, pt (nX i))) [0, 1, 2, 3, 4, 5])).sum * f r) = fun x => Vn x * f x
  · ext x; congr 1; simp [Vn, sum_range_succ]; /-> x : Space  ⊢ nZ 0 / ‖x - pt (nX 0)‖ + (nZ 1 / ‖x - pt (nX 1)‖ + (nZ 2 / ‖x - pt (nX 2)‖ + (nZ 3 / ‖x - pt (nX 3)‖ + (nZ 4 / ‖x - pt (nX 4)‖ + nZ 5 / ‖x - pt (nX 5)‖)))) = nZ 0 * ‖x - pt (nX 0)‖⁻¹ + nZ 1 * ‖x - pt (nX 1)‖⁻¹ + nZ 2 * ‖x - pt (nX 2)‖⁻¹ + nZ 3 * ‖x - pt (nX 3)‖⁻¹ + nZ 4 * ‖x - pt (nX 4)‖⁻¹ + nZ 5 * ‖x - pt (nX 5)‖⁻¹ -/ ring
lemma tri (n) (F : ℕ → ℕ → ℝ) (h : ∀ i j, F i j=F j i) :
    ∑ i ∈ range n, ∑ j ∈ range n, F i j = ∑ i ∈ range n, ∑ j ∈ range (i+1), wt i j*F i j := by
  induction n with
  | zero => simp
  | succ n ih =>
    rw [sum_range_succ (fun i => ∑ j ∈ range (i+1), _), ← ih]
    have : ∑ j ∈ range n, wt n j*F n j = 2*∑ j ∈ range n, F n j := by
      rw [mul_sum]; exact sum_congr rfl fun j hj => by simp [wt, (mem_range.1 hj).ne']
    simp only [sum_range_succ, sum_add_distrib, this]; simp [wt, h _ n]; ring
macro "ssum" : tactic => `(tactic| repeat' (refine Finset.sum_congr rfl fun _ _ => ?_))
end MU
end
end

-- Module Dat
section
noncomputable section
namespace MU
open QM Finset Numerics Real Filter Topology
def bG (i : ℕ) : Fn := gs (bA i) (pt (bX i))
lemma bpos (i) : 0<bA i := exp_pos _
lemma bpos2 (i j) : 0<bE i j := add_pos (bpos i) (bpos j)
@[fun_prop] lemma bt (i) : Trial (bG i) := tgs (bpos i)
lemma bmul (i j x) : bG i x*bG j x = bK i j*gs (bE i j) (pt (bP i j)) x := gmul (bpos i) (bpos j) _ _ _
lemma bSe (i j) : ip (bG i) (bG j) = bS i j := by rw [bG, bG, ipS (bpos i) (bpos j), ptd]; /-> ⊢ gS (bA i) (bA j) (sq3 (bX i 0 - bX j 0) (bX i 1 - bX j 1) (bX i 2 - bX j 2)) = bS i j -/ rfl
lemma bLe (i j) : ip (lg (bA i) (pt (bX i))) (bG j) = bL i j := by rw [bG, ipL (bpos i) (bpos j), ptd]; /-> ⊢ gL (bA i * bA j / (bA i + bA j)) (sq3 (bX i 0 - bX j 0) (bX i 1 - bX j 1) (bX i 2 - bX j 2)) * gS (bA i) (bA j) (sq3 (bX i 0 - bX j 0) (bX i 1 - bX j 1) (bX i 2 - bX j 2)) = bL i j -/ rfl
lemma bPe (V i j) : po V (bG i) (bG j) = bK i j*ip V (gs (bE i j) (pt (bP i j))) := by
  simp only [po, ip, bmul, mul_left_comm _ (bK i j), integral_const_mul]
lemma bVe (i j) : po Vn (bG i) (bG j) = bV i j := by
  rw [bPe, ipVn (tgs (bpos2 i j))]; simp only [ipV (bpos2 i j), ptd]; /-> ⊢ bK i j * ∑ x ∈ range 6, nZ x * gV (bE i j) (sq3 (bP i j 0 - nX x 0) (bP i j 1 - nX x 1) (bP i j 2 - nX x 2)) = bV i j -/ rfl
def qF (k : ℕ) : Fn := lin (ql k) (qC k) bG
@[fun_prop] lemma qt (k) : Trial (qF k) := tlin bt
lemma alp : 0<al := exp_pos _
end MU
end
end

-- Module Bx
def Bx.Facts : Prop :=
  (∀ «i» : ℕ, «i» < (Numerics.«nJ» + Numerics.«nU») → (∀ «k» : ℕ, «k» < (3 : ℕ) → ((|(Numerics.«tX» «i» «k»)|) ≤ (64 : ℝ)))) ∧
  (∀ «s» : ℕ, «s» < (32 : ℕ) → ((Numerics.«tM» «s» (0 : ℕ)) ≤ ((-Numerics.«mu») - Numerics.«del0»))) ∧
  (∀ «s» : ℕ, «s» < (32 : ℕ) → ((Numerics.«tM» «s» (1 : ℕ)) ≤ Numerics.«eps»)) ∧
  True
section
noncomputable section
namespace MU
open QM Finset Numerics Real Filter Topology
def uG (i : ℕ) : Fn := gs (uA i) (pt (uX i))
lemma upos (i) : 0<uA i := exp_pos _
lemma ut (i) : Trial (uG i) := tgs (upos i)
def UU : Fn := lin nU uC uG
@[fun_prop] lemma tU : Trial UU := tlin ut
def tF (p : ℕ) : Fn := lin (nJ+nU) (tC p) fun i => gs (tA i) (pt (tX i))
lemma tpos (i) : 0<tA i := by unfold tA; split_ifs; /-> h✝ : i < nJ  ⊢ 0 < bA (jI i) -/ exacts [bpos _, upos _]
lemma tGc (c r h) : ConvexOn ℝ Set.univ (tG c r h) := by
  refine ⟨convex_univ, fun x _ y _ a b ha hb e => ?_⟩
  --> x : ℝ;  x✝¹ : x ∈ Set.univ;  y : ℝ;  x✝ : y ∈ Set.univ;  a b : ℝ;  ha : 0 ≤ a;  hb : 0 ≤ b
  --> e : a + b = 1  ⊢ tG c r h (a • x + b • y) ≤ a • tG c r h x + b • tG c r h y
  have k := convexOn_exp.2 (Set.mem_univ (-r-x)) (Set.mem_univ (-r-y)) ha hb e
  --> k : rexp (a • (-r - x) + b • (-r - y)) ≤ a • rexp (-r - x) + b • rexp (-r - y)
  obtain rfl : b=1-a := by linarith
  --> ⊢ tG c r h (a • x + (1 - a) • y) ≤ a • tG c r h x + (1 - a) • tG c r h y
  simp only [tG, smul_eq_mul] at k ⊢; split_ifs with l
  --> k : rexp (a * (-r - x) + (1 - a) * (-r - y)) ≤ a * rexp (-r - x) + (1 - a) * rexp (-r - y);  l : c < 0
  --> ⊢ c * rexp (-r) * (1 - h - (a * x + (1 - a) * y)) ≤ a * (c * rexp (-r) * (1 - h - x)) + (1 - a) * (c * rexp (-r) * (1 - h - y))
  · linarith
  --> k : rexp (a * (-r - x) + (1 - a) * (-r - y)) ≤ a * rexp (-r - x) + (1 - a) * rexp (-r - y)
  --> l : ¬c < 0
  --> ⊢ c * rexp (-r - (a * x + (1 - a) * y)) ≤ a * (c * rexp (-r - x)) + (1 - a) * (c * rexp (-r - y))
  · rw [show -r-(a*x+(1-a)*y)=a*(-r-x)+(1-a)*(-r-y) by ring]; /-> ⊢ c * rexp (a * (-r - x) + (1 - a) * (-r - y)) ≤ a * (c * rexp (-r - x)) + (1 - a) * (c * rexp (-r - y)) -/ linarith [mul_le_mul_of_nonneg_left k (not_lt.1 l)]
lemma ends (n) {g : ℕ → ℝ → ℝ} (hg : ∀ i, ConvexOn ℝ Set.univ (g i)) (l : ℕ → ℝ → ℝ) (hl : ∀ i a x y, l i (a*x+(1-a)*y)=a*l i x+(1-a)*l i y) {t u : ℝ} (h : |t|≤u) :
    ∑ i ∈ range n, g i (l i t) ≤ max (∑ i ∈ range n, g i (l i u)) (∑ i ∈ range n, g i (l i (-u))) := by
  have : ConvexOn ℝ Set.univ fun t => ∑ i ∈ range n, g i (l i t) := by
    refine ⟨convex_univ, fun x _ y _ a b ha hb e => ?_⟩
    --> x : ℝ;  x✝¹ : x ∈ Set.univ;  y : ℝ;  x✝ : y ∈ Set.univ;  a b : ℝ;  ha : 0 ≤ a;  hb : 0 ≤ b
    --> e : a + b = 1
    --> ⊢ (fun t => ∑ i ∈ range n, g i (l i t)) (a • x + b • y) ≤ a • (fun t => ∑ i ∈ range n, g i (l i t)) x + b • (fun t => ∑ i ∈ range n, g i (l i t)) y
    obtain rfl : b=1-a := by linarith
    --> ⊢ … (a • x + (1 - a) • y) ≤ … + (1 - a) • …
    simp only [smul_eq_mul, hl, mul_sum, ← sum_add_distrib]
    --> ⊢ ∑ x_1 ∈ range n, g x_1 (a * l x_1 x + (1 - a) * l x_1 y) ≤ ∑ x_1 ∈ range n, (a * g x_1 (l x_1 x) + (1 - a) * g x_1 (l x_1 y))
    exact sum_le_sum fun i _ => (hg i).2 trivial trivial ha hb e
  rw [max_comm]; /-> ⊢ ∑ i ∈ range n, g i (l i t) ≤ max (∑ i ∈ range n, g i (l i (-u))) (∑ i ∈ range n, g i (l i u)) -/ exact this.le_max_of_mem_Icc trivial trivial (abs_le.1 h)
lemma leafok (p) (q : Space) (x y z u v w : ℝ) (a : |q 0-x|≤u) (b : |q 1-y|≤v) (c : |q 2-z|≤w) : tF p q ≤ tLeaf p x y z u v w := by
  have k {q x u : ℝ} (h : |q-x|≤u) (c : ℝ) : (q-c)*(q-c) ≤ (|x-c|+u)*(|x-c|+u) ∧ max (|x-c|-u) 0*max (|x-c|-u) 0 ≤ (q-c)*(q-c) := by
    rw [← abs_mul_abs_self (q-c)]
    --> ⊢ |q - c| * |q - c| ≤ (|x - c| + u) * (|x - c| + u) ∧ … ≤ |q - c| * |q - c|
    exact ⟨mul_self_le_mul_self (abs_nonneg _) (by linarith [abs_sub_le q x c]), mul_self_le_mul_self (le_max_right _ _) (max_le (by linarith [abs_sub_le x q c, abs_sub_comm q x]) (abs_nonneg _))⟩
  let fl (i) : ℕ := if u+tR i < |x-tX i 0| ∨ v+tR i < |y-tX i 1| ∨ w+tR i < |z-tX i 2| then 0 else if tA i*sq3 u v w<1 then 1 else 2
  let g (i) (l : ℝ) := if fl i=0 then tZ p i else if fl i=1 then tG (tC p i) (tA i*sq3 (x-tX i 0) (y-tX i 1) (z-tX i 2)) (tA i*sq3 u v w) l else tTerm (tC p i) (tA i) |x-tX i 0| |y-tX i 1| |z-tX i 2| u v w
  have hg (i) : ConvexOn ℝ Set.univ (g i) := by
    simp only [g]; split_ifs; /-> h✝ : fl i = 0  ⊢ ConvexOn ℝ Set.univ fun l => tZ p i -/ exacts [convexOn_const _ convex_univ, tGc _ _ _, convexOn_const _ convex_univ]
  let l (i) (a b c : ℝ) := 2*tA i*((x-tX i 0)*a+(y-tX i 1)*b+(z-tX i 2)*c)
  have e3 (s t) := ends (nJ+nU) hg (fun i r => l i s t r) (by intros; simp only [l]; ring) c
  --> e3 : ∀ (s t : ℝ), ∑ i ∈ range (nJ + nU), g i (l i s t (q.ofLp 2 - z)) ≤ max (∑ i ∈ range (nJ + nU), g i (l i s t w)) (∑ i ∈ range (nJ + nU), g i (l i s t (-w)))
  have e2 (s) := (ends (nJ+nU) hg (fun i r => l i s r (q 2-z)) (by intros; simp only [l]; ring) b).trans (max_le_max (e3 s v) (e3 s (-v)))
  --> e2 : ∀ (s : ℝ), ∑ i ∈ range (nJ + nU), g i (l i s (q.ofLp 1 - y) (q.ofLp 2 - z)) ≤ max (max (∑ i ∈ range (nJ + nU), g i (l i s v w)) (∑ i ∈ range (nJ + nU), g i (l i s v (-w)))) (max (∑ i ∈ range (nJ + nU), g i (l i s (-v) w)) (∑ i ∈ range (nJ + nU), g i (l i s (-v) (-w))))
  have e1 := (ends (nJ+nU) hg (fun i r => l i r (q 1-y) (q 2-z)) (by intros; simp only [l]; ring) a).trans (max_le_max (e2 u) (e2 (-u)))
  refine le_trans ?_ (e1.trans_eq rfl)
  --> ⊢ tF p q ≤ ∑ i ∈ range (nJ + nU), g i (l i (q.ofLp 0 - x) (q.ofLp 1 - y) (q.ofLp 2 - z))
  clear e1 e2 e3
  unfold tF lin; refine sum_le_sum fun i _ => ?_
  --> i : ℕ;  x✝ : i ∈ range (nJ + nU)
  --> ⊢ tC p i * (fun i => gs (tA i) (pt (tX i))) i q ≤ g i (l i (q.ofLp 0 - x) (q.ofLp 1 - y) (q.ofLp 2 - z))
  have P := tpos i
  --> P : 0 < tA i
  by_cases far : u+tR i < |x-tX i 0| ∨ v+tR i < |y-tX i 1| ∨ w+tR i < |z-tX i 2|
  --> far : u + tR i < |x - tX i 0| ∨ v + tR i < |y - tX i 1| ∨ w + tR i < |z - tX i 2|
  · simp only [g, fl, if_pos far, if_true, tZ, gs]
    --> ⊢ tC p i * rexp (-tA i * ‖q - pt (tX i)‖ ^ 2) ≤ max (tC p i) 0 * rexp (-18)
    refine mul_le_mul (le_max_left _ _) (exp_le_exp.2 ?_) (exp_pos _).le (le_max_right _ _)
    --> ⊢ -tA i * ‖q - pt (tX i)‖ ^ 2 ≤ -18
    have n (j : Fin 3) {x u : ℝ} (h : |q j-x|≤u) (f : u+tR i < |x-pt (tX i) j|) : tR i ≤ ‖q-pt (tX i)‖ := by
      have : |q j-pt (tX i) j| ≤ _ := PiLp.norm_apply_le (q-pt (tX i)) j
      --> this : |q.ofLp j - (pt (tX i)).ofLp j| ≤ ‖q - pt (tX i)‖
      linarith [abs_sub_le x (q j) (pt (tX i) j), abs_sub_comm (q j) x]
    have := far.elim (n 0 a) (·.elim (n 1 b) (n 2 c))
    --> this : tR i ≤ ‖q - pt (tX i)‖
    have := (div_le_iff₀ P).1 (sqrt_le_iff.1 this).2; /-> this : 18 ≤ ‖q - pt (tX i)‖ ^ 2 * tA i -/ linarith
  --> far : ¬(u + tR i < |x - tX i 0| ∨ v + tR i < |y - tX i 1| ∨ w + tR i < |z - tX i 2|)
  by_cases near : tA i*sq3 u v w<1
  --> near : tA i * sq3 u v w < 1
  · simp only [g, fl, if_neg far, if_pos near, one_ne_zero, if_false, if_true, tG, gs]
    --> ⊢ tC p i * rexp (-tA i * ‖q - pt (tX i)‖ ^ 2) ≤ if tC p i < 0 then tC p i * rexp (-(tA i * sq3 (x - tX i 0) (y - tX i 1) (z - tX i 2))) * (1 - tA i * sq3 u v w - l i (q.ofLp 0 - x) (q.ofLp 1 - y) (q.ofLp 2 - z)) else tC p i * rexp (-(tA i * sq3 (x - tX i 0) (y - tX i 1) (z - tX i 2)) - l i (q.ofLp 0 - x) (q.ofLp 1 - y) (q.ofLp 2 - z))
    have e : -tA i*‖q-pt (tX i)‖^2= -(tA i*sq3 (x-tX i 0) (y-tX i 1) (z-tX i 2))+(-l i (q 0-x) (q 1-y) (q 2-z)-tA i*sq3 (q 0-x) (q 1-y) (q 2-z)) := by
      rw [nsq]; simp [sq3, l, pt]; ring
    have m {t u : ℝ} (h : |t|≤u) : t*t≤u*u := by rw [← abs_mul_abs_self]; /-> ⊢ |t| * |t| ≤ u * u -/ exact mul_self_le_mul_self (abs_nonneg _) h
    have h1 : tA i*sq3 (q 0-x) (q 1-y) (q 2-z) ≤ tA i*sq3 u v w := mul_le_mul_of_nonneg_left (add_le_add (add_le_add (m a) (m b)) (m c)) P.le
    have h0 : 0≤tA i*sq3 (q 0-x) (q 1-y) (q 2-z) := by simp only [sq3, ← sq]; /-> ⊢ 0 ≤ tA i * ((q.ofLp 0 - x) ^ 2 + (q.ofLp 1 - y) ^ 2 + (q.ofLp 2 - z) ^ 2) -/ positivity
    rw [e]; split_ifs with n
    --> n : tC p i < 0
    --> ⊢ tC p i * rexp (… + (-… - tA i * sq3 (q.ofLp 0 - x) (q.ofLp 1 - y) (q.ofLp 2 - z))) ≤ tC p i * rexp (-(tA i * sq3 (x - tX i 0) (y - tX i 1) (z - tX i 2))) * (1 - tA i * sq3 u v w - l i (q.ofLp 0 - x) (q.ofLp 1 - y) (q.ofLp 2 - z))
    · rw [exp_add, mul_assoc (tC p i)]
      --> ⊢ tC p i * (… * rexp (-… - tA i * sq3 (q.ofLp 0 - x) (q.ofLp 1 - y) (q.ofLp 2 - z))) ≤ tC p i * (rexp (-(tA i * sq3 (x - tX i 0) (y - tX i 1) (z - tX i 2))) * (1 - tA i * sq3 u v w - l i (q.ofLp 0 - x) (q.ofLp 1 - y) (q.ofLp 2 - z)))
      exact mul_le_mul_of_nonpos_left (mul_le_mul_of_nonneg_left (le_trans (by linarith) (add_one_le_exp _)) (exp_pos _).le) n.le
    --> n : ¬tC p i < 0
    --> ⊢ tC p i * rexp (… + (-… - tA i * sq3 (q.ofLp 0 - x) (q.ofLp 1 - y) (q.ofLp 2 - z))) ≤ tC p i * rexp (-(tA i * sq3 (x - tX i 0) (y - tX i 1) (z - tX i 2)) - l i (q.ofLp 0 - x) (q.ofLp 1 - y) (q.ofLp 2 - z))
    · exact mul_le_mul_of_nonneg_left (exp_le_exp.2 (by linarith)) (not_lt.1 n)
  --> near : ¬tA i * sq3 u v w < 1
  · simp only [g, fl, if_neg far, if_neg near, Nat.reduceEqDiff, if_false]
    --> ⊢ tC p i * gs (tA i) (pt (tX i)) q ≤ tTerm (tC p i) (tA i) |x - tX i 0| |y - tX i 1| |z - tX i 2| u v w
    have a := k a (tX i 0); have b := k b (tX i 1); have c := k c (tX i 2)
    --> a : (q.ofLp 0 - tX i 0) * (q.ofLp 0 - tX i 0) ≤ (|x - tX i 0| + u) * (|x - tX i 0| + u) ∧ max (|x - tX i 0| - u) 0 * max (|x - tX i 0| - u) 0 ≤ (q.ofLp 0 - tX i 0) * (q.ofLp 0 - tX i 0)
    --> b : (q.ofLp 1 - tX i 1) * (q.ofLp 1 - tX i 1) ≤ (|y - tX i 1| + v) * (|y - tX i 1| + v) ∧ max (|y - tX i 1| - v) 0 * max (|y - tX i 1| - v) 0 ≤ (q.ofLp 1 - tX i 1) * (q.ofLp 1 - tX i 1)
    --> c : (q.ofLp 2 - tX i 2) * (q.ofLp 2 - tX i 2) ≤ (|z - tX i 2| + w) * (|z - tX i 2| + w) ∧ max (|z - tX i 2| - w) 0 * max (|z - tX i 2| - w) 0 ≤ (q.ofLp 2 - tX i 2) * (q.ofLp 2 - tX i 2)
    have e : gs (tA i) (pt (tX i)) q=exp (-(tA i*sq3 (q 0-tX i 0) (q 1-tX i 1) (q 2-tX i 2))) := by rw [gs, nsq, neg_mul]; /-> ⊢ rexp (-(tA i * sq3 (q.ofLp 0 - (pt (tX i)).ofLp 0) (q.ofLp 1 - (pt (tX i)).ofLp 1) (q.ofLp 2 - (pt (tX i)).ofLp 2))) = … -/ rfl
    simp only [tTerm, e]; split_ifs with l
    --> l : tC p i < 0;  h✝ : 12 < tA i * sq3 (|x - tX i 0| + u) (|y - tX i 1| + v) (|z - tX i 2| + w)
    --> ⊢ tC p i * rexp (-(tA i * sq3 (q.ofLp 0 - tX i 0) (q.ofLp 1 - tX i 1) (q.ofLp 2 - tX i 2))) ≤ 0
    · exact (mul_neg_of_neg_of_pos (l : tC p i<0) (exp_pos _)).le
    --> l : tC p i < 0;  h✝ : ¬12 < tA i * sq3 (|x - tX i 0| + u) (|y - tX i 1| + v) (|z - tX i 2| + w)
    --> ⊢ tC p i * rexp (-(tA i * sq3 (q.ofLp 0 - tX i 0) (q.ofLp 1 - tX i 1) (q.ofLp 2 - tX i 2))) ≤ tC p i * rexp (-(tA i * sq3 (|x - tX i 0| + u) (|y - tX i 1| + v) (|z - tX i 2| + w)))
    · exact mul_le_mul_of_nonpos_left (exp_le_exp.2 (neg_le_neg (mul_le_mul_of_nonneg_left (add_le_add (add_le_add a.1 b.1) c.1) (tpos i).le))) l.le
    --> l : ¬tC p i < 0
    --> ⊢ tC p i * rexp (-(tA i * sq3 (q.ofLp 0 - tX i 0) (q.ofLp 1 - tX i 1) (q.ofLp 2 - tX i 2))) ≤ tC p i * rexp (-min 40 (tA i * sq3 (max (|x - tX i 0| - u) 0) (max (|y - tX i 1| - v) 0) (max (|z - tX i 2| - w) 0)))
    · exact mul_le_mul_of_nonneg_left (exp_le_exp.2 (neg_le_neg (min_le_of_right_le (mul_le_mul_of_nonneg_left (add_le_add (add_le_add a.2 b.2) c.2) (tpos i).le)))) (not_lt.1 l)
lemma fastok (p x y z u v w) : tFast p x y z u v w=tLeaf p x y z u v w := by
  unfold tFast tLeaf; extract_lets H fl ee S0 S1 S2 S3 co co2
  --> H : ℝ;  fl : ℕ → ℕ;  ee : ℕ → ℝ;  S0 S1 S2 S3 : ℝ;  co co2 : ℕ → ℝ
  --> ⊢ max (max (max (co 0) (co 4)) (max (co 2) (co 6))) (max (max (co 1) (co 5)) (max (co 3) (co 7))) = max (max (max (co2 0) (co2 4)) (max (co2 2) (co2 6))) (max (max (co2 1) (co2 5)) (max (co2 3) (co2 7)))
  have : co=co2 := by
    ext k; simp only [co, co2]
    --> k : ℕ  ⊢ (long)
    generalize (if k%2=0 then u else -u)=a; generalize (if k/2%2=0 then v else -v)=b; generalize (if k/4=0 then w else -w)=c
    --> a b c : ℝ  ⊢ (long)
    simp only [S0, S1, S2, S3, sum_mul, ← sum_add_distrib, ← sum_sub_distrib]
    refine sum_congr rfl fun i _ => ?_
    --> i : ℕ;  x✝ : i ∈ range (nJ + nU)  ⊢ (long)
    by_cases h : fl i=1
    --> h : fl i = 1  ⊢ (long)
    · by_cases n : tC p i<0
      --> n : tC p i < 0  ⊢ (long)
      · simp [ee, h, n, tN, tG]; ring
      --> n : ¬tC p i < 0  ⊢ (long)
      · simp [ee, h, n, tN, tG]
    --> h : ¬fl i = 1  ⊢ (long)
    · simp [ee, h]
  rw [this]
lemma tBok (p) (q : Space) (d) : ∀ n (x y z u v w : ℝ), |q 0-x|≤u → |q 1-y|≤v → |q 2-z|≤w → ∃ s<32, tF p q ≤ tB d s p n x y z u v w := by
  have s {q x u : ℝ} (h : |q-x|≤u) : |q-(x-u/2)|≤u/2 ∨ |q-(x+u/2)|≤u/2 := by
    simp only [abs_le] at h ⊢; rcases le_total q x with l|l
    --> h : -u ≤ q - x ∧ q - x ≤ u;  l : q ≤ x
    --> ⊢ -(u / 2) ≤ q - (x - u / 2) ∧ q - (x - u / 2) ≤ u / 2 ∨ -(u / 2) ≤ q - (x + u / 2) ∧ q - (x + u / 2) ≤ u / 2
    · left; /-> ⊢ -(u / 2) ≤ q - (x - u / 2) ∧ q - (x - u / 2) ≤ u / 2 -/ constructor <;> linarith
    --> h : -u ≤ q - x ∧ q - x ≤ u;  l : x ≤ q
    --> ⊢ -(u / 2) ≤ q - (x - u / 2) ∧ q - (x - u / 2) ≤ u / 2 ∨ -(u / 2) ≤ q - (x + u / 2) ∧ q - (x + u / 2) ≤ u / 2
    · right; /-> ⊢ -(u / 2) ≤ q - (x + u / 2) ∧ q - (x + u / 2) ≤ u / 2 -/ constructor <;> linarith
  induction d using Nat.strong_induction_on with | _ d ih =>
  --> ih : ∀ m < d, ∀ (n : ℕ) (x y z u v w : ℝ), |q.ofLp 0 - x| ≤ u → |q.ofLp 1 - y| ≤ v → |q.ofLp 2 - z| ≤ w → ∃ s < 32, tF p q ≤ tB m s p n x y z u v w
  intro n x y z u v w a b c
  --> n : ℕ;  x y z u v w : ℝ;  a : |q.ofLp 0 - x| ≤ u;  b : |q.ofLp 1 - y| ≤ v;  c : |q.ofLp 2 - z| ≤ w
  by_cases h : d=0 ∨ tr n=0
  --> h : d = 0 ∨ tr n = 0
  · exact ⟨n%32, by omega, by rw [tB, if_pos h, if_pos rfl, fastok]; /-> ⊢ tF p q ≤ tLeaf p x y z u v w -/ exact leafok p q _ _ _ _ _ _ a b c⟩
  --> h : ¬(d = 0 ∨ tr n = 0)
  have I := ih (d-1) (by omega)
  --> I : ∀ (n : ℕ) (x y z u v w : ℝ), |q.ofLp 0 - x| ≤ u → |q.ofLp 1 - y| ≤ v → |q.ofLp 2 - z| ≤ w → ∃ s < 32, tF p q ≤ tB (d - 1) s p n x y z u v w
  simp only [tB.eq_1 d, if_neg h]; split_ifs <;> simp only [le_max_iff, and_or_left, exists_or]
  --> h✝ : tr n % 3 = 0
  --> ⊢ (∃ x_1 < 32, tF p q ≤ tB (d - 1) x_1 p (tr n / 3) (x - u / 2) y z (u / 2) v w) ∨ ∃ x_1 < 32, tF p q ≤ tB (d - 1) x_1 p (tr n / 3 + 1) (x + u / 2) y z (u / 2) v w
  · exact (s a).imp (I _ _ _ _ _ _ _ · b c) (I _ _ _ _ _ _ _ · b c)
  --> h✝¹ : ¬tr n % 3 = 0;  h✝ : tr n % 3 = 1
  --> ⊢ (∃ x_1 < 32, tF p q ≤ tB (d - 1) x_1 p (tr n / 3) x (y - v / 2) z u (v / 2) w) ∨ ∃ x_1 < 32, tF p q ≤ tB (d - 1) x_1 p (tr n / 3 + 1) x (y + v / 2) z u (v / 2) w
  · exact (s b).imp (I _ _ _ _ _ _ _ a · c) (I _ _ _ _ _ _ _ a · c)
  --> h✝¹ : ¬tr n % 3 = 0;  h✝ : ¬tr n % 3 = 1
  --> ⊢ (∃ x_1 < 32, tF p q ≤ tB (d - 1) x_1 p (tr n / 3) x y (z - w / 2) u v (w / 2)) ∨ ∃ x_1 < 32, tF p q ≤ tB (d - 1) x_1 p (tr n / 3 + 1) x y (z + w / 2) u v (w / 2)
  · exact (s c).imp (I _ _ _ _ _ _ _ a b) (I _ _ _ _ _ _ _ a b)
lemma tMok (h : Bx.Facts) (p q) : ∃ s<32, tF p q ≤ tM s p := by
  by_cases a : ∀ k, |q k-0|≤128
  --> a : ∀ (k : Fin 3), |q.ofLp k - 0| ≤ 128
  · exact (tBok p q 100 p _ _ _ _ _ _ (a 0) (a 1) (a 2)).imp fun s h => ⟨h.1, le_max_of_le_left h.2⟩
  --> a : ¬∀ (k : Fin 3), |q.ofLp k - 0| ≤ 128
  simp only [not_forall, not_le, sub_zero] at a; obtain ⟨k,a⟩ := a
  --> k : Fin 3;  a : 128 < |q.ofLp k|
  refine ⟨0, by omega, ?_⟩; unfold tF lin gs; refine le_max_of_le_right (sum_le_sum fun i hi => mul_le_mul (le_abs_self _) (exp_le_exp.2 (mul_le_mul_of_nonpos_left ?_ (neg_nonpos.2 (tpos i).le))) (exp_pos _).le (abs_nonneg _))
  --> i : ℕ;  hi : i ∈ range (nJ + nU)  ⊢ 4096 ≤ ‖q - pt (tX i)‖ ^ 2
  have b := h.1 i (mem_range.1 hi) k (by simp)
  --> b : |tX i ↑k| ≤ 64
  have c : |q k-tX i k| ≤ ‖q-pt (tX i)‖ := by have := PiLp.norm_apply_le (q-pt (tX i)) k; /-> this : ‖(q - pt (tX i)).ofLp k‖ ≤ ‖q - pt (tX i)‖ -/ fin_cases k <;> exact this
  have : 64≤‖q-pt (tX i)‖ := by linarith [abs_sub_abs_le_abs_sub (q k) (tX i k)]
  nlinarith
lemma mix (h : Bx.Facts) {f : Fn} (hf : Trial f) : (mu+del0)*ip f f ≤ po UU f f+eps*ki f f+∑ j ∈ range nJ, (jW j*ip (bG (jI j)) f)^2 := by
  have P (j) : ∫ x, bG j x*f x^2-bG j x*gradSq f x/(2*bA j) ≤ (√(√(bA j/π))^3*ip (bG j) f)^2 := by
    have g := gaussian_poincare (bpos j) (pt (bX j)) 1 hf
    --> g : (2 * bA j * ↑1 * ∫ (x : Space), rexp (-bA j * ‖x - pt (bX j)‖ ^ 2) * f x ^ 2) - ∑ m ∈ shellsBelow 1, 2 * bA j * (↑1 - ↑(m 0) - ↑(m 1) - ↑(m 2)) * (∫ (x : Space), oscillatorState (fun x => bA j) (pt (bX j)) m x * rexp (-(bA j / 2) * ‖x - pt (bX j)‖ ^ 2) * f x) ^ 2 ≤ ∫ (x : Space), rexp (-bA j * ‖x - pt (bX j)‖ ^ 2) * gradSq f x
    have e (x) : oscillatorState (fun _ => bA j) (pt (bX j)) ![0,0,0] x*exp (-(bA j/2)*‖x-pt (bX j)‖^2)=√(√(bA j/π))^3*bG j x := by
      have : bG j x=(∏ k, exp (-(bA j/2)*(x k-pt (bX j) k)^2))*exp (-(bA j/2)*‖x-pt (bX j)‖^2) := by
        simp only [Fin.prod_univ_three, ← exp_add, bG, gs, nsq, sq3]; congr 1; ring
      rw [this]; simp [oscillatorState, oscillatorMode, Fin.prod_univ_three]; ring
    --> e : ∀ (x : Space), oscillatorState (fun x => bA j) (pt (bX j)) ![0, 0, 0] x * rexp (-(bA j / 2) * ‖x - pt (bX j)‖ ^ 2) = √√(bA j / π) ^ 3 * bG j x
    simp only [sum_shellsBelow, sum_range_one, Nat.sub_zero, e] at g
    --> g : … - 2 * bA j * (↑1 - ↑(![0, 0, 0] 0) - ↑(![0, 0, 0] 1) - ↑(![0, 0, 0] 2)) * (∫ (x : Space), √√(bA j / π) ^ 3 * bG j x * f x) ^ 2 ≤ …
    simp only [mul_assoc _ (bG j _), integral_const_mul] at g
    --> g : … - … * (√√(bA j / π) ^ 3 * ∫ (a : Space), bG j a * f a) ^ 2 ≤ …
    rw [integral_sub (by fun_prop) (by fun_prop), integral_div, sub_le_comm, le_div_iff₀ (mul_pos two_pos (bpos j))]
    --> ⊢ ((∫ (a : Space), bG j a * f a ^ 2) - …) * (2 * bA j) ≤ ∫ (a : Space), bG j a * gradSq f a
    simp [ip, bG, gs] at g ⊢; linarith
  have Q := sum_le_sum (s := range nJ) fun j _ => mul_le_mul_of_nonneg_left (P (jI j)) (sq_nonneg (jS j))
  --> Q : ∑ i ∈ range nJ, jS i ^ 2 * ∫ (x : Space), bG (jI i) x * f x ^ 2 - bG (jI i) x * gradSq f x / (2 * bA (jI i)) ≤ ∑ i ∈ range nJ, jS i ^ 2 * (√√(bA (jI i) / π) ^ 3 * ip (bG (jI i)) f) ^ 2
  simp only [← integral_const_mul, ← mul_pow, ← mul_assoc] at Q
  --> Q : ∑ x ∈ range nJ, ∫ (a : Space), jS x ^ 2 * (bG (jI x) a * f a ^ 2 - bG (jI x) a * gradSq f a / (2 * bA (jI x))) ≤ ∑ x ∈ range nJ, (jS x * √√(bA (jI x) / π) ^ 3 * ip (bG (jI x)) f) ^ 2
  rw [← integral_finsetSum _ fun _ _ => by fun_prop] at Q
  --> Q : ∫ (a : Space), ∑ i ∈ range nJ, jS i ^ 2 * (bG (jI i) a * f a ^ 2 - bG (jI i) a * gradSq f a / (2 * bA (jI i))) ≤ …
  have R := (integral_mono (f := fun x => (mu+del0)*(f x*f x)-UU x*(f x*f x)-eps*gradSq f x) (by fun_prop) (by fun_prop) fun x => ?_).trans Q
  --> R : ∫ (x : Space), (mu + del0) * (f x * f x) - UU x * (f x * f x) - eps * gradSq f x ≤ ∑ x ∈ range nJ, (jS x * √√(bA (jI x) / π) ^ 3 * ip (bG (jI x)) f) ^ 2
  · simp (disch := fun_prop) only [integral_sub, integral_const_mul] at R
    --> R : (((mu + del0) * ∫ (a : Space), f a * f a) - ∫ (a : Space), UU a * (f a * f a)) - eps * ∫ (a : Space), gradSq f a ≤ …
    simp only [kis, po, ip, jW] at R ⊢; /-> R : … ≤ ∑ x ∈ range nJ, (jS x * √√(bA (jI x) / π) ^ 3 * ∫ (x_1 : Space), bG (jI x) x_1 * f x_1) ^ 2  ⊢ (mu + del0) * ∫ (x : Space), f x * f x ≤ ((∫ (x : Space), UU x * (f x * f x)) + eps * ∫ (x : Space), gradSq f x) + ∑ j ∈ range nJ, (jS j * √√(bA (jI j) / π) ^ 3 * ∫ (x : Space), bG (jI j) x * f x) ^ 2 -/ linarith
  --> x : Space
  --> ⊢ (fun x => (mu + del0) * (f x * f x) - UU x * (f x * f x) - eps * gradSq f x) x ≤ ∑ i ∈ range nJ, jS i ^ 2 * (bG (jI i) x * f x ^ 2 - bG (jI i) x * gradSq f x / (2 * bA (jI i)))
  have a := mul_le_mul_of_nonneg_right (show tF 0 x ≤ -mu-del0 from (tMok h 0 x).elim fun s k => k.2.trans (h.2.1 s k.1)) (sq_nonneg (f x))
  --> a : tF 0 x * f x ^ 2 ≤ (-mu - del0) * f x ^ 2
  have b := mul_le_mul_of_nonneg_right (show tF 1 x ≤ eps from (tMok h 1 x).elim fun s k => k.2.trans (h.2.2.1 s k.1)) (gr0 f x)
  --> b : tF 1 x * gradSq f x ≤ eps * gradSq f x
  have e : tF 0 x*f x^2+tF 1 x*gradSq f x= -(∑ j ∈ range nJ, jS j^2*(bG (jI j) x*f x^2-bG (jI j) x*gradSq f x/(2*bA (jI j))))+ -(UU x*f x^2) := by
    simp only [tF, UU, lin, sum_mul, ← sum_neg_distrib]; rw [← sum_add_distrib, sum_range_add]; congr 1
    --> ⊢ ∑ x_1 ∈ range nJ, (tC 0 x_1 * gs (tA x_1) (pt (tX x_1)) x * f x ^ 2 + tC 1 x_1 * gs (tA x_1) (pt (tX x_1)) x * gradSq f x) = ∑ x_1 ∈ range nJ, -(jS x_1 ^ 2 * (bG (jI x_1) x * f x ^ 2 - bG (jI x_1) x * gradSq f x / (2 * bA (jI x_1))))
    · refine sum_congr rfl fun j hj => ?_; simp [tC, tA, pt, tX, mem_range.1 hj, bG]; /-> j : ℕ;  hj : j ∈ range nJ  ⊢ -(jS j ^ 2 * gs (bA (jI j)) !₂[bX (jI j) 0, bX (jI j) 1, bX (jI j) 2] x * f x ^ 2) + jS j ^ 2 / (2 * bA (jI j)) * gs (bA (jI j)) !₂[bX (jI j) 0, bX (jI j) 1, bX (jI j) 2] x * gradSq f x = -(jS j ^ 2 * (gs (bA (jI j)) !₂[bX (jI j) 0, bX (jI j) 1, bX (jI j) 2] x * f x ^ 2 - gs (bA (jI j)) !₂[bX (jI j) 0, bX (jI j) 1, bX (jI j) 2] x * gradSq f x / (2 * bA (jI j)))) -/ ring
    --> ⊢ ∑ x_1 ∈ range nU, (tC 0 (nJ + x_1) * gs (tA (nJ + x_1)) (pt (tX (nJ + x_1))) x * f x ^ 2 + tC 1 (nJ + x_1) * gs (tA (nJ + x_1)) (pt (tX (nJ + x_1))) x * gradSq f x) = ∑ x_1 ∈ range nU, -(uC x_1 * uG x_1 x * f x ^ 2)
    · ssum; /-> x✝¹ : ℕ;  x✝ : x✝¹ ∈ range nU  ⊢ tC 0 (nJ + x✝¹) * gs (tA (nJ + x✝¹)) (pt (tX (nJ + x✝¹))) x * f x ^ 2 + tC 1 (nJ + x✝¹) * gs (tA (nJ + x✝¹)) (pt (tX (nJ + x✝¹))) x * gradSq f x = -(uC x✝¹ * uG x✝¹ x * f x ^ 2) -/ simp [tC, tA, pt, tX, uG]
  dsimp only; /-> ⊢ (mu + del0) * (f x * f x) - UU x * (f x * f x) - eps * gradSq f x ≤ ∑ i ∈ range nJ, jS i ^ 2 * (bG (jI i) x * f x ^ 2 - bG (jI i) x * gradSq f x / (2 * bA (jI i))) -/ linarith
end MU
end
end

-- Module Newton
section
noncomputable section
namespace MU
open QM Finset Numerics Real Filter Topology
variable {f g : Fn}
lemma swp (hf : Test f) {K : ℝ → Space → ℝ} (hK : Continuous fun p : ℝ × Space => K p.1 p.2) {T : ℝ} (hT : 0≤T) :
    ∫ t in 0..T, ∫ y, K t y*f y = ∫ y, (∫ t in 0..T, K t y)*f y := by
  simp only [intervalIntegral.integral_of_le hT, ← integral_mul_const]
  --> ⊢ ∫ (t : ℝ) in Set.Ioc 0 T, ∫ (y : Space), K t y * f y ∂volume = ∫ (y : Space), ∫ (a : ℝ) in Set.Ioc 0 T, K a y * f y ∂volume
  apply integral_integral_swap
  --> ⊢ Integrable (Function.uncurry fun x y => K x y * f y) ((volume.restrict (Set.Ioc 0 T)).prod volume)
  have c : Continuous fun p : ℝ × Space => K p.1 p.2*f p.2 := hK.mul (hf.smooth.continuous.comp continuous_snd)
  have i := c.continuousOn.integrableOn_compact (μ := volume.prod volume) ((isCompact_Icc (a := 0) (b := T)).prod hf.compact)
  --> i : IntegrableOn (fun p => K p.1 p.2 * f p.2) (Set.Icc 0 T ×ˢ tsupport f) (volume.prod volume)
  rw [Measure.restrict_prod_eq_prod_univ]
  --> ⊢ Integrable (Function.uncurry fun x y => K x y * f y) ((volume.prod volume).restrict (Set.Ioc 0 T ×ˢ Set.univ))
  refine i.of_forall_diff_eq_zero (measurableSet_Ioc.prod .univ) fun p hp => ?_
  --> p : ℝ × Space;  hp : p ∈ Set.Ioc 0 T ×ˢ Set.univ \ Set.Icc 0 T ×ˢ tsupport f  ⊢ K p.1 p.2 * f p.2 = 0
  have : f p.2=0 := image_eq_zero_of_notMem_tsupport fun h => hp.2 ⟨Set.Ioc_subset_Icc_self hp.1.1,h⟩
  simp [this]
lemma tlap (hf : Test f) : Test (lap f) := by unfold lap; fun_prop
lemma csoft (T : ℝ) : Continuous (softCoulomb T) := by unfold softCoulomb; fun_prop
lemma newton (hf : Test f) (x : Space) : ∫ y, 1/‖y-x‖*lap f y = -4*π*f x := …  -- left out, as it's proved elsewhere
lemma apK {F} (h : Approximates F f) : Tendsto (fun n => ki (F n) (F n)) atTop (𝓝 (ki f f)) := by
  simpa only [kis] using h.gradSq.integral
lemma dual (hf : Trial f) (hg : Trial g) (t : ℝ) (ht : 0<t) : 2*ip g f ≤ t*ki f f+co g g/(4*π*t) := by
  have main (f : Fn) (hf : Test f) : 2*ip g f ≤ t*ki f f+co g g/(4*π*t) := by
    have l := (tlap hf).trial
    --> l : Trial (lap f)
    have e (g) : co g (lap f) = -4*π*ip g f := by
      rw [co, ip, ← integral_const_mul]; congr 1; ext x
      --> x : Space  ⊢ ∫ (y : Space), g x * lap f y / ‖x - y‖ = -4 * π * (g x * f x)
      rw [mul_left_comm, ← newton hf, ← integral_const_mul]; congr 1; ext y; rw [norm_sub_rev]; /-> y : Space  ⊢ g x * lap f y / ‖y - x‖ = g x * (1 / ‖y - x‖ * lap f y) -/ ring
    have h := co0 (hg.add (l.const_mul t))
    --> h : 0 ≤ co (fun x => g x + t * lap f x) fun x => g x + t * lap f x
    rw [bco.sq hg l, bco.comm _ _ l hg, e, e] at h
    --> h : 0 ≤ co g g + 2 * t * (-4 * π * ip g f) + t ^ 2 * (-4 * π * ip (lap f) f)
    rw [kilap (fun k => (hf.pd _).trial) hf.trial, ← sub_le_iff_le_add', le_div_iff₀ (by positivity)]; /-> ⊢ (2 * ip g f - t * -ip (lap f) f) * (4 * π * t) ≤ co g g -/ linarith
  obtain ⟨F,h⟩ := hf.exists_approximates
  --> F : ℕ → Space → ℝ;  h : Approximates F f
  exact le_of_tendsto_of_tendsto' ((h.value.integral_mul hg.weight).const_mul 2) (((apK h).const_mul t).add_const _) fun n => main _ (h.test n)
end MU
end
end

-- Module Pot
section
noncomputable section
namespace MU
open QM Finset Numerics Real Filter Topology
lemma zpos (m) : 0<nZ m := by unfold nZ; /-> ⊢ 0 < ↑(if m = 0 then 5 else if m = 1 then 1 else if m = 2 then 4 else if m = 3 then 6 else if m = 4 then 4 else 1) -/ split_ifs <;> norm_num
lemma Tpos (m) : 0<nT m := mul_pos (by norm_num) (zpos m)
lemma npos (m) : 0<nA m := pow_pos (Tpos m) 2
lemma nt (m) : Trial (gs (nA m) (pt (nX m))) := tgs (npos m)
def nF : Fn := lin 6 nC fun m => gs (nA m) (pt (nX m))
def sf (m : ℕ) (x : Space) := softCoulomb (nT m) ‖x-pt (nX m)‖
@[fun_prop] lemma wsf (m) : Weight (sf m) := (Weight₂.mono (.const _) (((csoft _).comp (by fun_prop)).aestronglyMeasurable) fun x => abs_softCoulomb_le (Tpos m).le ‖x-pt (nX m)‖).weight
def De (x : Space) := Vn x-∑ m ∈ range 6, nZ m*sf m x
@[fun_prop] lemma wDe : Weight De := by unfold De; /-> ⊢ Weight fun x => Vn x - ∑ m ∈ range 6, nZ m * sf m x -/ fun_prop
variable {f : Fn}
lemma ipDe (hf : Trial f) : ip De f=ip Vn f-co f nF := by
  simp only [ip, De, sub_mul]; rw [integral_sub (by fun_prop) (by fun_prop), nF, bco.r hf nt]; congr 1
  --> ⊢ ∫ (a : Space), (∑ m ∈ range 6, nZ m * sf m a) * f a = ∑ i ∈ range 6, nC i * co f (gs (nA i) (pt (nX i)))
  simp only [sum_mul]; rw [integral_finsetSum _ fun _ _ => by fun_prop]; refine sum_congr rfl fun m _ => ?_
  --> m : ℕ;  x✝ : m ∈ range 6  ⊢ ∫ (a : Space), nZ m * sf m a * f a = nC m * co f (gs (nA m) (pt (nX m)))
  rw [co, ← integral_const_mul]; congr 1; ext x
  --> x : Space  ⊢ nZ m * sf m x * f x = nC m * ∫ (y : Space), f x * gs (nA m) (pt (nX m)) y / ‖x - y‖
  have : ∫ y, f x*gs (nA m) (pt (nX m)) y/‖x-y‖=f x*ip (fun y => 1/‖y-x‖) (gs (nA m) (pt (nX m))) := by
    rw [ip, ← integral_const_mul]; congr 1; ext y; rw [norm_sub_rev]; /-> y : Space  ⊢ f x * gs (nA m) (pt (nX m)) y / ‖y - x‖ = f x * (1 / ‖y - x‖ * gs (nA m) (pt (nX m)) y) -/ ring
  rw [this, ipV (npos m), gV, b0e, sf, softCoulomb_eq_boys, norm_sub_rev, nA, nC]
  --> ⊢ nZ m * (2 * nT m / √π * boys 0 (nT m ^ 2 * ‖pt (nX m) - x‖ ^ 2)) * f x = nZ m * nT m ^ 3 / (π * √π) * (f x * (2 * π / nT m ^ 2 * boys 0 (nT m ^ 2 * ‖pt (nX m) - x‖ ^ 2)))
  have := Tpos m; /-> this : 0 < nT m -/ field_simp
lemma tail {t r : ℝ} (ht : 0<t) (hr : 0<r) : 1/r-softCoulomb t r ≤ 0.42/t*(1/r^2) := by
  have I : Integrable fun s : ℝ => exp (-s^2*r^2) := by simpa [mul_comm] using integrable_exp_neg_mul_sq (pow_pos hr 2)
  rw [coulomb_eq_integral hr.le, softCoulomb, ← intervalIntegral.integral_interval_add_Ioi (b := t) I.integrableOn I.integrableOn, mul_add, add_sub_cancel_left]
  --> ⊢ 2 / √π * ∫ (x : ℝ) in Set.Ioi t, rexp (-x ^ 2 * r ^ 2) ∂volume ≤ 0.42 / t * (1 / r ^ 2)
  have : ∫ s in Set.Ioi t, exp (-s^2*r^2) ≤ ∫ s in Set.Ioi t, 0.37/r^2*s^(-2:ℝ) := by
    refine setIntegral_mono_on I.integrableOn ((integrableOn_Ioi_rpow_of_lt (by norm_num) ht).const_mul _) measurableSet_Ioi fun s hs => ?_
    --> s : ℝ;  hs : s ∈ Set.Ioi t  ⊢ rexp (-s ^ 2 * r ^ 2) ≤ 0.37 / r ^ 2 * s ^ (-2)
    have p : 0<s := ht.trans hs
    rw [rpow_neg p.le, rpow_two, ← div_eq_mul_inv, div_div, le_div_iff₀ (by positivity), neg_mul]
    --> ⊢ rexp (-(s ^ 2 * r ^ 2)) * (r ^ 2 * s ^ 2) ≤ 0.37
    linarith [mul_exp_neg_le_exp_neg_one (s^2*r^2), exp_neg_one_lt_d9]
  rw [integral_const_mul, integral_Ioi_rpow_of_lt (by norm_num) ht] at this
  --> this : ∫ (s : ℝ) in Set.Ioi t, rexp (-s ^ 2 * r ^ 2) ≤ 0.37 / r ^ 2 * (-t ^ (-2 + 1) / (-2 + 1))
  have e : -t^(-2+1:ℝ)/(-2+1)=1/t := by norm_num [rpow_neg_one]
  rw [e] at this
  --> this : ∫ (s : ℝ) in Set.Ioi t, rexp (-s ^ 2 * r ^ 2) ≤ 0.37 / r ^ 2 * (1 / t)
  have p : 1.77≤√π := le_sqrt_of_sq_le (by linarith [pi_gt_d2])
  calc _ ≤ 2/√π*(0.37/r^2*(1/t)) := by gcongr
    _ ≤ _ := by field_simp; /-> ⊢ 2 * 0.37 ≤ √π * 0.42 -/ linarith
lemma De0 (f) : 0≤po De f f := by
  apply integral_nonneg_of_ae
  --> ⊢ 0 ≤ᵐ[volume] fun x => De x * (f x * f x)
  filter_upwards [ae_all_iff.2 fun m => volume.ae_ne (pt (nX m))] with x hx
  --> x : Space;  hx : ∀ (i : ℕ), x ≠ pt (nX i)  ⊢ 0 x ≤ De x * (f x * f x)
  exact mul_nonneg (sub_nonneg.2 (sum_le_sum fun m _ => mul_le_mul_of_nonneg_left (softCoulomb_le _ (norm_sub_pos_iff.2 (hx m))) (zpos m).le)) (mul_self_nonneg _)
lemma De1 (hf : Trial f) : po De f f ≤ hshare*ki f f := by
  trans ∫ x, ∑ m ∈ range 6, 0.42*nZ m/nT m*(1/‖x-pt (nX m)‖^2*f x^2)
  --> ⊢ po De f f ≤ ∫ (x : Space), ∑ m ∈ range 6, 0.42 * nZ m / nT m * (1 / ‖x - pt (nX m)‖ ^ 2 * f x ^ 2)
  · refine integral_mono_ae (by fun_prop) (by fun_prop) ?_
    --> ⊢ (fun x => De x * (f x * f x)) ≤ᵐ[volume] fun x => …
    filter_upwards [ae_all_iff.2 fun m => volume.ae_ne (pt (nX m))] with x hx
    --> x : Space;  hx : ∀ (i : ℕ), x ≠ pt (nX i)
    --> ⊢ De x * (f x * f x) ≤ ∑ m ∈ range 6, 0.42 * nZ m / nT m * (1 / ‖x - pt (nX m)‖ ^ 2 * f x ^ 2)
    simp only [De, Vn, ← sum_sub_distrib, sum_mul]; refine sum_le_sum fun m _ => ?_
    --> m : ℕ;  x✝ : m ∈ range 6  ⊢ (nZ m * (1 / ‖x - pt (nX m)‖) - nZ m * sf m x) * (f x * f x) ≤ …
    have := mul_le_mul_of_nonneg_left (tail (Tpos m) (norm_sub_pos_iff.2 (hx m))) (mul_nonneg (zpos m).le (sq_nonneg (f x)))
    --> this : nZ m * f x ^ 2 * (1 / ‖x - pt (nX m)‖ - softCoulomb (nT m) ‖x - pt (nX m)‖) ≤ nZ m * f x ^ 2 * (0.42 / nT m * (1 / ‖x - pt (nX m)‖ ^ 2))
    unfold sf; /-> ⊢ (nZ m * (1 / ‖x - pt (nX m)‖) - nZ m * softCoulomb (nT m) ‖x - pt (nX m)‖) * (f x * f x) ≤ … -/ exact le_trans (le_of_eq (by ring)) (this.trans_eq (by ring))
  --> ⊢ ∫ (x : Space), ∑ m ∈ range 6, 0.42 * nZ m / nT m * (1 / ‖x - pt (nX m)‖ ^ 2 * f x ^ 2) ≤ hshare * ki f f
  rw [integral_finsetSum _ fun _ _ => by fun_prop, hshare, sum_mul]; refine sum_le_sum fun m _ => ?_
  --> m : ℕ;  x✝ : m ∈ range 6
  --> ⊢ ∫ (a : Space), 0.42 * nZ m / nT m * (1 / ‖a - pt (nX m)‖ ^ 2 * f a ^ 2) ≤ 0.42 * nZ m / nT m * 4 * ki f f
  rw [integral_const_mul, mul_assoc]; have := zpos m; have := Tpos m
  --> this✝ : 0 < nZ m;  this : 0 < nT m
  --> ⊢ 0.42 * nZ m / nT m * ∫ (a : Space), 1 / ‖a - pt (nX m)‖ ^ 2 * f a ^ 2 ≤ 0.42 * nZ m / nT m * (4 * ki f f)
  refine mul_le_mul_of_nonneg_left ?_ (by positivity)
  --> ⊢ ∫ (a : Space), 1 / ‖a - pt (nX m)‖ ^ 2 * f a ^ 2 ≤ 4 * ki f f
  obtain ⟨F,h⟩ := hf.exists_approximates
  --> F : ℕ → Space → ℝ;  h : Approximates F f
  exact le_of_tendsto_of_tendsto' (h.value.sq.integral_mul (by fun_prop)) ((apK h).const_mul 4) fun n => by rw [kis]; /-> n : ℕ  ⊢ ∫ (x : Space), 1 / ‖x - pt (nX m)‖ ^ 2 * F n x ^ 2 ≤ 4 * ∫ (x : Space), gradSq (F n) x -/ exact hardy (h.test n) _
lemma bDe (a b) : po De (bG a) (bG b)=bDel a b := by
  rw [bPe, ipDe (tgs (bpos2 a b)), mul_sub, ← bPe, bVe, nF, bco.r (tgs (bpos2 a b)) nt]; simp only [coG (bpos2 a b) (npos _), ptd]; /-> ⊢ bV a b - bK a b * ∑ x ∈ range 6, nC x * gC (bE a b) (nA x) (sq3 (bP a b 0 - nX x 0) (bP a b 1 - nX x 1) (bP a b 2 - nX x 2)) = bDel a b -/ rfl
lemma hart (hf : Trial f) : eConst+ip UU f-ip De f ≤ electrostatic nuclei f := by
  have n : Trial nF := tlin nt
  have e : eConst=Vnn-co nF nF/2-ip nF UU-ki UU UU/(8*π) := by
    rw [nF, UU, bco.lr nt nt, bip.lr nt ut, bki.lr ut ut]
    --> ⊢ eConst = Vnn - (∑ i ∈ range 6, nC i * ∑ j ∈ range 6, nC j * co (gs (nA i) (pt (nX i))) (gs (nA j) (pt (nX j)))) / 2 - ∑ i ∈ range 6, nC i * ∑ j ∈ range nU, uC j * ip (gs (nA i) (pt (nX i))) (uG j) - (∑ i ∈ range nU, uC i * ∑ j ∈ range nU, uC j * ki (uG i) (uG j)) / (8 * π)
    simp only [uG, kigs (upos _) (tgs (upos _)), ipL (upos _) (upos _), ipS (npos _) (upos _), coG (npos _) (npos _), ptd]; rfl
  have d := dual tU (hf.add (n.const_mul (-1))) (1/(4*π)) (by positivity)
  --> d : 2 * ip (fun x => f x + -1 * nF x) UU ≤ 1 / (4 * π) * ki UU UU + (co (fun x => f x + -1 * nF x) fun x => f x + -1 * nF x) / (4 * π * (1 / (4 * π)))
  rw [bco.sq hf n, bip.add _ _ _ hf (n.const_mul _) tU, bip.mul, mul_one_div_cancel (by positivity), bco.comm _ _ n hf, ipc f] at d
  --> d : 2 * (ip UU f + -1 * ip nF UU) ≤ 1 / (4 * π) * ki UU UU + (co f f + 2 * -1 * co f nF + (-1) ^ 2 * co nF nF) / 1
  rw [elec, ipDe hf, e, show ki UU UU/(8*π)=1/(4*π)*ki UU UU/2 by ring]; /-> ⊢ Vnn - co nF nF / 2 - ip nF UU - 1 / (4 * π) * ki UU UU / 2 + ip UU f - (ip Vn f - co f nF) ≤ Vnn + co f f / 2 - ip Vn f -/ linarith
end MU
end
end

-- Module One
def One.Facts : Prop :=
  (((0 : ℝ) < Numerics.«tt») ∧ ((Numerics.«nP» + Numerics.«nM») ≤ Numerics.«nQ»)) ∧
  (Numerics.psd Numerics.«nG» fun «i» «j» : ℕ => ((Numerics.«qS» «i» (Numerics.«nQ» + «j»)) - (if («i» = «j») then (0.000001 : ℝ) else (0 : ℝ)))) ∧
  (Numerics.psd Numerics.«nG» fun «i» «j» : ℕ => (Numerics.«fM» «i» «j»)) ∧
  (Numerics.psd Numerics.«nR» fun «i» «j» : ℕ => (((Nat.cast (if («i» = «j») then (1 : ℕ) else (0 : ℕ)) : ℝ) - (Numerics.«gam» (Numerics.«nP» + «i») (Numerics.«nP» + «j»))) - (∑ «k» ∈ Finset.range Numerics.«nP», ((Numerics.«cC» «k» «i») * (Numerics.«cW» «k» «j»))))) ∧
  True
section
noncomputable section
namespace MU
open QM Finset Numerics Real Filter Topology
def ug (a : ℕ) : Fn := lin nU (wK a) fun m => gs (wE a m) (pt (wP a m))
lemma wpos (a m) : 0<wE a m := add_pos (upos m) (bpos a)
lemma wtr (a m) : Trial (gs (wE a m) (pt (wP a m))) := tgs (wpos a m)
lemma tug (a) : Trial (ug a) := tlin (wtr a)
lemma uge (a x) : ug a x=UU x*bG a x := by
  simp only [ug, UU, lin, sum_mul]; ssum; rw [wK, mul_assoc, mul_assoc, uG, bG, gmul (upos _) (bpos _)]; /-> x✝ : x✝¹ ∈ range nU  ⊢ uC x✝¹ * (rexp (-(uA x✝¹ * bA a / (uA x✝¹ + bA a) * sq3 (uX x✝¹ 0 - bX a 0) (uX x✝¹ 1 - bX a 1) (uX x✝¹ 2 - bX a 2))) * gs (wE a x✝¹) (pt (wP a x✝¹)) x) = uC x✝¹ * (rexp (-(uA x✝¹ * bA a / (uA x✝¹ + bA a) * sq3 (uX x✝¹ 0 - bX a 0) (uX x✝¹ 1 - bX a 1) (uX x✝¹ 2 - bX a 2))) * gs (uA x✝¹ + bA a) (pt fun k => (uA x✝¹ * uX x✝¹ k + bA a * bX a k) / (uA x✝¹ + bA a)) x) -/ rfl
def lb (a : ℕ) : Fn := lg (bA a) (pt (bX a))
lemma tlb (a) : Trial (lb a) := tlg (bpos a)
def hb (a : ℕ) : Fn := fun x => ug a x+ -hth*lb a x
lemma thb (a) : Trial (hb a) := (tug a).add ((tlb a).const_mul _)
variable {f : Fn}
lemma hbe (hf : Trial f) (a) : ip (hb a) f=ip (ug a) f+ -hth*ip (lb a) f := by
  unfold hb; /-> ⊢ ip (fun x => ug a x + -hth * lb a x) f = ip (ug a) f + -hth * ip (lb a) f -/ rw [bip.add _ _ _ (tug a) ((tlb a).const_mul _) hf, bip.mul]
lemma hBe (b a) : ip (bG b) (hb a)=hB b a := by
  rw [ipc, hbe (bt b), lb, bLe, ipc, ug, bip.r (bt b) (wtr a)]; simp only [bG, ipS (bpos b) (wpos _ _), ptd]; /-> ⊢ ∑ x ∈ range nU, wK a x * gS (bA b) (wE a x) (sq3 (bX b 0 - wP a x 0) (bX b 1 - wP a x 1) (bX b 2 - wP a x 2)) + -hth * bL a b = hB b a -/ rfl
lemma hHe (a b) : ip (hb a) (hb b)=hH a b := by
  have L (b a) : ip (lb b) (ug a)=hL b a := by rw [ug, bip.r (tlb b) (wtr a)]; simp only [lb, ipL (bpos b) (wpos _ _), ptd]; /-> ⊢ ∑ x ∈ range nU, wK a x * (gL (bA b * wE a x / (bA b + wE a x)) (sq3 (bX b 0 - wP a x 0) (bX b 1 - wP a x 1) (bX b 2 - wP a x 2)) * gS (bA b) (wE a x) (sq3 (bX b 0 - wP a x 0) (bX b 1 - wP a x 1) (bX b 2 - wP a x 2))) = hL b a -/ rfl
  have p (i j) : 0<sE i j := add_pos (upos i) (upos j)
  have t (i j) : Trial (gs (sE i j) (pt (sP i j))) := tgs (p i j)
  have e (x) : UU x*UU x=lin nU (fun _ => 1) (fun i => lin (i+1) (sK i) fun j => gs (sE i j) (pt (sP i j))) x := by
    simp only [UU, lin, sum_mul_sum, one_mul]; rw [tri _ _ fun _ _ => mul_comm _ _]; ssum
    --> x✝² : x✝³ ∈ range nU;  x✝ : x✝¹ ∈ range (x✝³ + 1)
    --> ⊢ wt x✝³ x✝¹ * (uC x✝³ * uG x✝³ x * (uC x✝¹ * uG x✝¹ x)) = sK x✝³ x✝¹ * gs (sE x✝³ x✝¹) (pt (sP x✝³ x✝¹)) x
    rw [mul_mul_mul_comm, uG, uG, gmul (upos _) (upos _)]; simp only [← mul_assoc]; /-> ⊢ wt x✝³ x✝¹ * uC x✝³ * uC x✝¹ * rexp (-(uA x✝³ * uA x✝¹ / (uA x✝³ + uA x✝¹) * sq3 (uX x✝³ 0 - uX x✝¹ 0) (uX x✝³ 1 - uX x✝¹ 1) (uX x✝³ 2 - uX x✝¹ 2))) * gs (uA x✝³ + uA x✝¹) (pt fun k => (uA x✝³ * uX x✝³ k + uA x✝¹ * uX x✝¹ k) / (uA x✝³ + uA x✝¹)) x = … -/ rfl
  --> e : ∀ (x : Space), UU x * UU x = lin nU (fun x => 1) (fun i => lin (i + 1) (sK i) fun j => gs (sE i j) (pt (sP i j))) x
  have U (a b) (h : b≤a) : hU a b=ip (ug a) (ug b) := by
    trans po (fun x => UU x*UU x) (bG a) (bG b)
    --> ⊢ hU a b = po (fun x => UU x * UU x) (bG a) (bG b)
    · simp only [e]; rw [bPe, bip.l (fun i => tlin (t i)) (tgs (bpos2 a b))]
      --> ⊢ hU a b = bK a b * ∑ i ∈ range nU, 1 * ip (lin (i + 1) (sK i) fun i_1 => gs (sE i i_1) (pt (sP i i_1))) (gs (bE a b) (pt (bP a b)))
      simp only [one_mul, bip.l (t _) (tgs (bpos2 a b)), ipS (p _ _) (bpos2 a b), ptd, hU, if_pos h]
    --> ⊢ po (fun x => UU x * UU x) (bG a) (bG b) = ip (ug a) (ug b)
    · simp only [po, ip, uge]; congr 1; ext x; /-> x : Space  ⊢ UU x * UU x * (bG a x * bG b x) = UU x * bG a x * (UU x * bG b x) -/ ring
  have V : (if b≤a then hU a b else hU b a)=ip (ug b) (ug a) := by
    split_ifs with h
    --> h : b ≤ a  ⊢ hU a b = ip (ug b) (ug a)
    · rw [U a b h, ipc]
    --> h : ¬b ≤ a  ⊢ hU b a = ip (ug b) (ug a)
    · exact U b a (by omega)
  have W : gLL (bA b*bA a/(bA b+bA a)) (bD b a)*bS b a=ip (lb b) (lb a) := by rw [lb, lb, ipLL (bpos b) (bpos a), ptd]; /-> ⊢ … = gLL (bA b * bA a / (bA b + bA a)) (sq3 (bX b 0 - bX a 0) (bX b 1 - bX a 1) (bX b 2 - bX a 2)) * gS (bA b) (bA a) (sq3 (bX b 0 - bX a 0) (bX b 1 - bX a 1) (bX b 2 - bX a 2)) -/ rfl
  rw [hH, V, W, hbe (thb b), ipc _ (hb b), ipc _ (hb b), hbe (tug a), hbe (tlb a), ipc (ug b) (lb a), L, L]; /-> ⊢ ip (ug b) (ug a) + -hth * hL b a + -hth * (hL a b + -hth * ip (lb b) (lb a)) = ip (ug b) (ug a) - hth * (hL a b + hL b a) + hth ^ 2 * ip (lb b) (lb a) -/ ring
def hm (a : ℕ) : Fn := fun x => hb a x+ -mu*bG a x
lemma thm (a) : Trial (hm a) := (thb a).add ((bt a).const_mul _)
lemma hme (hf : Trial f) (a) : ip (hm a) f=ip (hb a) f+ -mu*ip (bG a) f := by
  unfold hm; /-> ⊢ ip (fun x => hb a x + -mu * bG a x) f = ip (hb a) f + -mu * ip (bG a) f -/ rw [bip.add _ _ _ (thb a) ((bt a).const_mul _) hf, bip.mul]
lemma mBe (b a) : ip (bG b) (hm a)=hB b a+ -mu*bS a b := by rw [ipc, hme (bt b), bSe, ipc, hBe]
lemma mHe (a b) : ip (hm a) (hm b)=hH a b-mu*(hB a b+hB b a)+mu^2*bS a b := by
  rw [ipc, hme (thm a), mBe, ipc, hme (thb b), hHe, hBe]; /-> ⊢ hH a b + -mu * hB a b + -mu * (hB b a + -mu * bS a b) = hH a b - mu * (hB a b + hB b a) + mu ^ 2 * bS a b -/ ring
def gF (k : ℕ) : Fn := qF (nQ+k)
lemma gt (k) : Trial (gF k) := qt _
def hq (k : ℕ) : Fn := lin (ql (nQ+k)) (qC (nQ+k)) hm
lemma thq (k) : Trial (hq k) := tlin thm
lemma hqe (hf : Trial f) (n c) : ip (lin n c hq) f=hth*ki (lin n c gF) f+po UU (lin n c gF) f+ -mu*ip (lin n c gF) f := by
  have e (a) : ip (hb a) f=hth*ki (bG a) f+po UU (bG a) f := by
    rw [hbe hf, show ki (bG a) f= -ip (lb a) f from kigs (bpos a) hf]; simp only [ip, po, uge, mul_assoc]; /-> ⊢ (∫ (x : Space), UU x * (bG a x * f x)) + -hth * ∫ (x : Space), lb a x * f x = (hth * -∫ (x : Space), lb a x * f x) + ∫ (x : Space), UU x * (bG a x * f x) -/ ring
  rw [bip.l thq hf, bki.l gt hf, bip.l gt hf, (bpo tU.weight).l gt hf]
  --> ⊢ ∑ i ∈ range n, c i * ip (hq i) f = hth * ∑ i ∈ range n, c i * ki (gF i) f + ∑ i ∈ range n, c i * po UU (gF i) f + -mu * ∑ i ∈ range n, c i * ip (gF i) f
  simp only [hq, gF, qF, bip.l thm hf, bip.l bt hf, hme hf, bki.l bt hf, (bpo tU.weight).l bt hf, e, mul_sum, ← sum_add_distrib]; ssum; /-> x✝² : x✝³ ∈ range n;  x✝ : x✝¹ ∈ range (ql (nQ + x✝³))  ⊢ c x✝³ * (qC (nQ + x✝³) x✝¹ * (hth * ki (bG x✝¹) f + po UU (bG x✝¹) f + -mu * ip (bG x✝¹) f)) = hth * (c x✝³ * (qC (nQ + x✝³) x✝¹ * ki (bG x✝¹) f)) + c x✝³ * (qC (nQ + x✝³) x✝¹ * po UU (bG x✝¹) f) + -mu * (c x✝³ * (qC (nQ + x✝³) x✝¹ * ip (bG x✝¹) f)) -/ ring
lemma qSe (k l) : ip (qF k) (qF l)=qS k l := by simp only [qF, bip.lr bt bt, bSe]; /-> ⊢ ∑ x ∈ range (ql k), qC k x * ∑ x_1 ∈ range (ql l), qC l x_1 * bS x x_1 = qS k l -/ rfl
def FF (i : ℕ) : Fn := if i<nQ then qF i else fun x => jW (i-nQ)*bG (jI (i-nQ)) x
lemma tFF (i) : Trial (FF i) := by unfold FF; /-> ⊢ Trial (if i < nQ then qF i else fun x => jW (i - nQ) * bG (jI (i - nQ)) x) -/ split_ifs <;> fun_prop
lemma game (i j) : gam i j=co (FF i) (FF j)/(4*π*tt) := by
  have c (a b) : co (bG a) (bG b)=bCo a b := by rw [bG, bG, coG (bpos a) (bpos b), ptd]; /-> ⊢ gC (bA a) (bA b) (sq3 (bX a 0 - bX b 0) (bX a 1 - bX b 1) (bX a 2 - bX b 2)) = bCo a b -/ rfl
  have d (a k) : co (bG a) (qF k)=qCb k a := by simp only [qF, bco.r (bt a) bt, c]; /-> ⊢ ∑ x ∈ range (ql k), qC k x * bCo a x = qCb k a -/ rfl
  unfold gam FF; congr 1; split_ifs
  --> h✝¹ : i < nQ;  h✝ : j < nQ  ⊢ ∑ a ∈ range (ql i), qC i a * qCb j a = co (qF i) (qF j)
  · rw [qF, bco.l bt (qt j)]; /-> ⊢ ∑ a ∈ range (ql i), qC i a * qCb j a = ∑ i_1 ∈ range (ql i), qC i i_1 * co (bG i_1) (qF j) -/ simp only [d]
  --> h✝¹ : i < nQ;  h✝ : ¬j < nQ
  --> ⊢ jW (j - nQ) * qCb i (jI (j - nQ)) = co (qF i) fun x => jW (j - nQ) * bG (jI (j - nQ)) x
  · rw [bco.comm _ _ (qt i) ((bt _).const_mul _), bco.mul, d]
  --> h✝¹ : ¬i < nQ;  h✝ : j < nQ
  --> ⊢ jW (i - nQ) * qCb j (jI (i - nQ)) = co (fun x => jW (i - nQ) * bG (jI (i - nQ)) x) (qF j)
  · rw [bco.mul, d]
  --> h✝¹ : ¬i < nQ;  h✝ : ¬j < nQ
  --> ⊢ jW (i - nQ) * (jW (j - nQ) * bCo (jI (j - nQ)) (jI (i - nQ))) = co (fun x => jW (i - nQ) * bG (jI (i - nQ)) x) fun x => jW (j - nQ) * bG (jI (j - nQ)) x
  · rw [bco.mul, bco.comm _ _ (bt _) ((bt _).const_mul _), bco.mul, c]
def QD (n : ℕ) (c : ℕ → ℝ) (A : ℕ → ℕ → ℝ) := ∑ i ∈ range n, c i*∑ j ∈ range n, c j*A i j
section
variable {n : ℕ} {c : ℕ → ℝ} (A B : ℕ → ℕ → ℝ) (k : ℝ)
lemma qadd : QD n c (fun i j => A i j+B i j)=QD n c A+QD n c B := by simp only [QD, mul_add, sum_add_distrib]
lemma qsub : QD n c (fun i j => A i j-B i j)=QD n c A-QD n c B := by simp only [QD, mul_sub, sum_sub_distrib]
lemma qmul : QD n c (fun i j => k*A i j)=k*QD n c A := by simp only [QD, mul_sum]; ssum; ring
lemma qdiv : QD n c (fun i j => A i j/k)=QD n c A/k := by simp only [div_eq_inv_mul, qmul]
lemma qsum (m) (A : ℕ → ℕ → ℕ → ℝ) : QD n c (fun i j => ∑ l ∈ range m, A i j l)=∑ l ∈ range m, QD n c fun i j => A i j l := by
  induction m with
  --> ⊢ (QD n c fun i j => ∑ l ∈ range 0, A i j l) = ∑ l ∈ range 0, QD n c fun i j => A i j l
  | zero => simp [QD]
  --> ih : (QD n c fun i j => ∑ l ∈ range m, A i j l) = ∑ l ∈ range m, QD n c fun i j => A i j l
  --> ⊢ (QD n c fun i j => ∑ l ∈ range (m + 1), A i j l) = ∑ l ∈ range (m + 1), QD n c fun i j => A i j l
  | succ m ih => simp only [sum_range_succ, qadd, ih]
lemma qout (a b : ℕ → ℝ) : QD n c (fun i j => a i*b j)=(∑ i ∈ range n, c i*a i)*∑ i ∈ range n, c i*b i := by
  rw [sum_mul_sum]; simp only [QD, mul_sum]; ssum; ring
lemma qdiag : QD n c (fun i j => if i=j then k else 0)=k*∑ i ∈ range n, c i^2 := by
  rw [mul_sum]; refine sum_congr rfl fun i h => ?_; simp [mem_range.1 h]; /-> i : ℕ;  h : i ∈ range n  ⊢ c i * (c i * k) = k * c i ^ 2 -/ ring
lemma qpsd {A} (h : psd n A) (c) : 0≤QD n c A := (h c).trans_eq (by simp only [QD, mul_sum]; ssum; ring)
end
lemma Bil.q {B : (Fn) → (Fn) → ℝ} (b : Bil B) {u v : ℕ → Fn} (hu : ∀ i, Trial (u i)) (hv : ∀ i, Trial (v i)) {n c} :
    QD n c (fun i j => B (u i) (v j))=B (lin n c u) (lin n c v) := (b.lr hu hv).symm
lemma crude (h : One.Facts) (hf : Trial f) (o : ∀ k<nG, ip (qF k) f=0) :
    ∑ j ∈ range nJ, (jW j*ip (bG (jI j)) f)^2 ≤ tt*ki f f+∑ l ∈ range nQ, (if l<nP then 1 else -1)*ip (qF l) f^2 := by
  obtain ⟨⟨ht,hn⟩,-,-,p,-⟩ := h
  --> ht : 0 < tt;  hn : nP + nM ≤ nQ
  --> p : psd nR fun i j => ↑(if i = j then 1 else 0) - gam (nP + i) (nP + j) - ∑ k ∈ range nP, cC k i * cW k j
  let y (i) := ip (FF (nP+i)) f
  obtain ⟨x,hx⟩ : ∃ x : ℕ → ℝ, ∀ k, ∑ i ∈ range nR, y i*cC k i=x k := ⟨_, fun _ => rfl⟩
  have t (i) := tFF (nP+i)
  --> t : ∀ (i : ℕ), Trial (FF (nP + i))
  have tu := tlin (n := nR) (c := y) t
  --> tu : Trial (lin nR y fun i => FF (nP + i))
  have tv := tlin (n := nP) (c := x) tFF
  --> tv : Trial (lin nP x FF)
  have d := dual hf (tu.add (tv.const_mul 1)) tt ht
  --> d : 2 * ip (fun x_1 => lin nR y (fun i => FF (nP + i)) x_1 + 1 * lin nP x FF x_1) f ≤ tt * ki f f + (co (fun x_1 => lin nR y (fun i => FF (nP + i)) x_1 + 1 * lin nP x FF x_1) fun x_1 => lin nR y (fun i => FF (nP + i)) x_1 + 1 * lin nP x FF x_1) / (4 * π * tt)
  rw [bco.sq tu tv, bip.add _ _ _ tu (tv.const_mul 1) hf, bip.mul, bip.l t hf, bip.l tFF hf, bco.lr t t, bco.lr tFF t, bco.lr tFF tFF] at d
  --> d : 2 * (∑ i ∈ range nR, y i * ip (FF (nP + i)) f + 1 * ∑ i ∈ range nP, x i * ip (FF i) f) ≤ tt * ki f f + (∑ i ∈ range nR, y i * ∑ j ∈ range nR, y j * co (FF (nP + i)) (FF (nP + j)) + 2 * 1 * ∑ i ∈ range nP, x i * ∑ j ∈ range nR, y j * co (FF i) (FF (nP + j)) + 1 ^ 2 * ∑ i ∈ range nP, x i * ∑ j ∈ range nP, x j * co (FF i) (FF j)) / (4 * π * tt)
  simp only [add_div, mul_div_assoc, sum_div, ← game] at d
  --> d : … ≤ tt * ki f f + (∑ x ∈ range nR, y x * ∑ x_1 ∈ range nR, y x_1 * gam (nP + x) (nP + x_1) + 2 * 1 * ∑ x_1 ∈ range nP, x x_1 * ∑ x ∈ range nR, y x * gam x_1 (nP + x) + 1 ^ 2 * ∑ x_1 ∈ range nP, x x_1 * ∑ x_2 ∈ range nP, x x_2 * gam x_1 x_2)
  have p := qpsd p y
  --> p : 0 ≤ QD nR y fun i j => ↑(if i = j then 1 else 0) - gam (nP + i) (nP + j) - ∑ k ∈ range nP, cC k i * cW k j
  have w (k) : ∑ i ∈ range nR, y i*cW k i=2*∑ i ∈ range nR, y i*gam k (nP+i)+∑ l ∈ range nP, x l*gam k l+(if k<nG then 0 else x k) := by
    simp only [cW, mul_add, sum_add_distrib]; congr 1
    --> ⊢ ∑ x ∈ range nR, y x * (2 * gam k (nP + x)) + ∑ x ∈ range nR, y x * ∑ l ∈ range nP, gam k l * cC l x = …
    · congr 1
      --> ⊢ ∑ x ∈ range nR, y x * (2 * gam k (nP + x)) = 2 * ∑ i ∈ range nR, y i * gam k (nP + i)
      · rw [mul_sum]; ssum; /-> x✝ : x✝¹ ∈ range nR  ⊢ y x✝¹ * (2 * gam k (nP + x✝¹)) = 2 * (y x✝¹ * gam k (nP + x✝¹)) -/ ring
      --> ⊢ ∑ x ∈ range nR, y x * ∑ l ∈ range nP, gam k l * cC l x = ∑ l ∈ range nP, x l * gam k l
      · simp only [← hx, mul_sum, sum_mul]; rw [sum_comm]; ssum; /-> x✝² : x✝³ ∈ range nP;  x✝ : x✝¹ ∈ range nR  ⊢ y x✝¹ * (gam k x✝³ * cC x✝³ x✝¹) = y x✝¹ * cC x✝³ x✝¹ * gam k x✝³ -/ ring
    --> ⊢ (∑ x ∈ range nR, y x * if k < nG then 0 else cC k x) = if k < nG then 0 else x k
    · split_ifs <;> simp [hx]
  simp only [Nat.cast_ite, Nat.cast_one, Nat.cast_zero, qsub, qdiag, qsum, qout, hx, w] at p
  --> p : 0 ≤ (1 * ∑ i ∈ range nR, y i ^ 2 - QD nR y fun i j => gam (nP + i) (nP + j)) - ∑ x_1 ∈ range nP, x x_1 * (2 * ∑ i ∈ range nR, y i * gam x_1 (nP + i) + ∑ l ∈ range nP, x l * gam x_1 l + if x_1 < nG then 0 else x x_1)
  simp only [mul_add, sum_add_distrib, mul_left_comm (x _) 2, ← mul_sum, QD] at p
  --> p : 0 ≤ 1 * ∑ i ∈ range nR, y i ^ 2 - ∑ x ∈ range nR, y x * ∑ x_1 ∈ range nR, y x_1 * gam (nP + x) (nP + x_1) - (2 * ∑ i ∈ range nP, x i * ∑ i_1 ∈ range nR, y i_1 * gam i (nP + i_1) + ∑ x_1 ∈ range nP, x x_1 * ∑ l ∈ range nP, x l * gam x_1 l + ∑ x_1 ∈ range nP, x x_1 * if x_1 < nG then 0 else x x_1)
  have s : 0≤∑ k ∈ range nP, (x k*(if k<nG then 0 else x k)+2*(x k*ip (FF k) f)+ip (FF k) f^2) := sum_nonneg fun k hk => by
    --> k : ℕ;  hk : k ∈ range nP
    --> ⊢ 0 ≤ (x k * if k < nG then 0 else x k) + 2 * (x k * ip (FF k) f) + ip (FF k) f ^ 2
    split_ifs with l
    --> l : k < nG  ⊢ 0 ≤ x k * 0 + 2 * (x k * ip (FF k) f) + ip (FF k) f ^ 2
    · have := mem_range.1 hk; rw [FF, if_pos (by omega), o k l]; /-> this : k < nP  ⊢ 0 ≤ x k * 0 + 2 * (x k * 0) + 0 ^ 2 -/ simp
    --> l : ¬k < nG  ⊢ 0 ≤ x k * x k + 2 * (x k * ip (FF k) f) + ip (FF k) f ^ 2
    · linarith [sq_nonneg (x k+ip (FF k) f)]
  simp only [sum_add_distrib, ← mul_sum] at s
  --> s : 0 ≤ (∑ x_1 ∈ range nP, x x_1 * if x_1 < nG then 0 else x x_1) + 2 * ∑ i ∈ range nP, x i * ip (FF i) f + ∑ x ∈ range nP, ip (FF x) f ^ 2
  have e := congrArg (fun n => ∑ l ∈ range n, (if l<nP then 1 else -1)*ip (FF l) f^2) (show nP+nR=nQ+nJ by unfold nR; /-> ⊢ nP + (nQ - nP + nJ) = nQ + nJ -/ omega)
  --> e : ∑ l ∈ range (nP + nR), (if l < nP then 1 else -1) * ip (FF l) f ^ 2 = ∑ l ∈ range (nQ + nJ), (if l < nP then 1 else -1) * ip (FF l) f ^ 2
  have e' : ∑ l ∈ range nP, ip (FF l) f^2+∑ i ∈ range nR, -(y i^2)=∑ l ∈ range nQ, (if l<nP then 1 else -1)*ip (qF l) f^2+∑ j ∈ range nJ, -((jW j*ip (bG (jI j)) f)^2) := by
    simp only [sum_range_add] at e
    --> e : ∑ l ∈ range nP, … + ∑ x ∈ range nR, (if nP + x < nP then 1 else -1) * ip (FF (nP + x)) f ^ 2 = ∑ l ∈ range nQ, … + ∑ x ∈ range nJ, (if nQ + x < nP then 1 else -1) * ip (FF (nQ + x)) f ^ 2
    refine Eq.trans ?_ (e.trans ?_) <;> congr 1 <;> refine sum_congr rfl fun i hi => ?_
    --> i : ℕ;  hi : i ∈ range nP  ⊢ ip (FF i) f ^ 2 = (if i < nP then 1 else -1) * ip (FF i) f ^ 2
    · simp [mem_range.1 hi]
    --> i : ℕ;  hi : i ∈ range nR  ⊢ -y i ^ 2 = (if nP + i < nP then 1 else -1) * ip (FF (nP + i)) f ^ 2
    · simp [y]
    --> i : ℕ;  hi : i ∈ range nQ
    --> ⊢ (if i < nP then 1 else -1) * ip (FF i) f ^ 2 = (if i < nP then 1 else -1) * ip (qF i) f ^ 2
    · simp [FF, mem_range.1 hi]
    --> i : ℕ;  hi : i ∈ range nJ
    --> ⊢ (if nQ + i < nP then 1 else -1) * ip (FF (nQ + i)) f ^ 2 = -(jW i * ip (bG (jI i)) f) ^ 2
    · rw [if_neg (by omega)]; /-> ⊢ -1 * ip (FF (nQ + i)) f ^ 2 = -(jW i * ip (bG (jI i)) f) ^ 2 -/ simp [FF, bip.mul]
  simp only [sum_neg_distrib] at e'
  --> e' : ∑ l ∈ range nP, ip (FF l) f ^ 2 + -∑ x ∈ range nR, y x ^ 2 = … + -∑ x ∈ range nJ, (jW x * ip (bG (jI x)) f) ^ 2
  have : ∑ i ∈ range nR, y i*ip (FF (nP+i)) f=∑ i ∈ range nR, y i^2 := by simp only [sq, y]
  linarith
lemma proj (h : One.Facts) (y : ℕ → ℝ) : ∃ c : ℕ → ℝ, ∀ k<nG, ∑ j ∈ range nG, c j*qS k (nQ+j)=y k := by
  let A : Matrix (Fin nG) (Fin nG) ℝ := .of fun i j => qS i (nQ+j)
  have ex (v : Fin nG → ℝ) : ∃ c : ℕ → ℝ, (∀ i : Fin nG, c i=v i) ∧ ∀ i : Fin nG, ∑ j ∈ range nG, c j*qS i (nQ+j)=A.mulVecLin v i :=
    ⟨fun i => if h : i<nG then v ⟨i,h⟩ else 0, by simp, fun i => by simp [Finset.sum_range, A, Matrix.mulVec, dotProduct, mul_comm]⟩
  have : Function.Injective A.mulVecLin := (injective_iff_map_eq_zero _).2 fun v hv => by
    --> v : Fin nG → ℝ;  hv : A.mulVecLin v = 0  ⊢ v = 0
    obtain ⟨c,a,b⟩ := ex v
    --> c : ℕ → ℝ;  a : ∀ (i : Fin nG), c ↑i = v i
    --> b : ∀ (i : Fin nG), ∑ j ∈ range nG, c j * qS (↑i) (nQ + j) = A.mulVecLin v i
    have p := qpsd h.2.1 c
    --> p : 0 ≤ QD nG c fun i j => qS i (nQ + j) - if i = j then 1e-6 else 0
    rw [qsub, qdiag, QD, Finset.sum_range] at p; simp only [b, hv, Pi.zero_apply, mul_zero, sum_const_zero] at p
    --> p : 0 ≤ 0 - 1e-6 * ∑ i ∈ range nG, c i ^ 2
    ext i; have := single_le_sum (f := fun i => c i^2) (fun _ _ => sq_nonneg _) (mem_range.2 i.2)
    --> i : Fin nG;  this : c ↑i ^ 2 ≤ ∑ x ∈ range nG, c x ^ 2  ⊢ v i = 0 i
    rw [← a]; /-> ⊢ c ↑i = 0 i -/ exact sq_eq_zero_iff.1 (le_antisymm (by linarith) (sq_nonneg _))
  obtain ⟨v,hv⟩ := LinearMap.surjective_of_injective this fun i => y i
  --> v : Fin nG → ℝ;  hv : A.mulVecLin v = fun i => y ↑i
  obtain ⟨c,-,b⟩ := ex v
  --> c : ℕ → ℝ;  b : ∀ (i : Fin nG), ∑ j ∈ range nG, c j * qS (↑i) (nQ + j) = A.mulVecLin v i
  exact ⟨c, fun k hk => (b ⟨k,hk⟩).trans (congrFun hv _)⟩
lemma oneb (hx : Bx.Facts) (h : One.Facts) (hf : Trial f) : mu*ip f f ≤ hth*ki f f+po UU f f-po De f f+∑ l ∈ range nQ, sg l*ip (qF l) f^2 := by
  obtain ⟨c,hc⟩ := proj h fun k => ip (qF k) f
  --> c : ℕ → ℝ;  hc : ∀ k < nG, ∑ j ∈ range nG, c j * qS k (nQ + j) = ip (qF k) f
  have te (i) : Trial (lin nQ (rE i) qF) := tlin qt
  have q (l k) : ip (qF l) (hq k)=gQ2 l k := by simp only [qF, hq, bip.lr bt thm, mBe]; /-> ⊢ ∑ x ∈ range (ql l), qC l x * ∑ x_1 ∈ range (ql (nQ + k)), qC (nQ + k) x_1 * (hB x x_1 + -mu * bS x_1 x) = gQ2 l k -/ rfl
  have M (i j) : fM i j=ip (gF i) (hq j)-11*po De (gF i) (gF j)-(ip (hq i) (hq j)+2*ip (lin nQ (rE i) qF) (hq j)+ip (lin nQ (rE i) qF) (lin nQ (rE j) qF))/del0+∑ l ∈ range nQ, (sg l*(qS l (nQ+i)*qS l (nQ+j))-(if l<nP+nM then 0 else 1)*(rE i l*rE j l)) := by
    rw [bip.lr qt qt, bip.l qt (thq j)]; simp only [gF, q, qSe, ite_mul, zero_mul, one_mul]
    --> ⊢ fM i j = gQ2 (nQ + i) j - 11 * po De (qF (nQ + i)) (qF (nQ + j)) - (ip (hq i) (hq j) + 2 * ∑ x ∈ range nQ, rE i x * gQ2 x j + ∑ x ∈ range nQ, rE i x * ∑ x_1 ∈ range nQ, rE j x_1 * qS x x_1) / del0 + ∑ x ∈ range nQ, (sg x * (qS x (nQ + i) * qS x (nQ + j)) - if x < nP + nM then 0 else rE i x * rE j x)
    simp only [qF, hq, bip.lr thm thm, (bpo wDe).lr bt bt, mHe, bDe]; /-> ⊢ fM i j = gQ2 (nQ + i) j - 11 * ∑ x ∈ range (ql (nQ + i)), qC (nQ + i) x * ∑ x_1 ∈ range (ql (nQ + j)), qC (nQ + j) x_1 * bDel x x_1 - (∑ x ∈ range (ql (nQ + i)), qC (nQ + i) x * ∑ x_1 ∈ range (ql (nQ + j)), qC (nQ + j) x_1 * (hH x x_1 - mu * (hB x x_1 + hB x_1 x) + mu ^ 2 * bS x x_1) + … + …) / del0 + … -/ rfl
  have p := qpsd h.2.2.1 c
  --> p : 0 ≤ QD nG c fun i j => fM i j
  simp only [M, qadd, qsub, qdiv, qmul, qsum] at p
  --> p : 0 ≤ ((QD nG c fun i j => ip (gF i) (hq j)) - 11 * QD nG c fun i j => po De (gF i) (gF j)) - (((QD nG c fun i j => ip (hq i) (hq j)) + 2 * QD nG c fun i j => ip (lin nQ (rE i) qF) (hq j)) + QD nG c fun i j => ip (lin nQ (rE i) qF) (lin nQ (rE j) qF)) / del0 + ∑ x ∈ range nQ, ((sg x * QD nG c fun i j => qS x (nQ + i) * qS x (nQ + j)) - (if x < nP + nM then 0 else 1) * QD nG c fun i j => rE i x * rE j x)
  rw [bip.q gt thq, (bpo wDe).q gt gt, bip.q thq thq, bip.q te thq, bip.q te te] at p
  --> p : 0 ≤ ip (lin nG c gF) (lin nG c hq) - 11 * po De (lin nG c gF) (lin nG c gF) - (ip (lin nG c hq) (lin nG c hq) + 2 * ip (lin nG c fun i => lin nQ (rE i) qF) (lin nG c hq) + ip (lin nG c fun i => lin nQ (rE i) qF) (lin nG c fun i => lin nQ (rE i) qF)) / del0 + …
  have sq' (l) : ∑ j ∈ range nG, c j*qS l (nQ+j)=ip (qF l) (lin nG c gF) := by rw [bip.r (qt l) gt]; /-> ⊢ ∑ j ∈ range nG, c j * qS l (nQ + j) = ∑ i ∈ range nG, c i * ip (qF l) (gF i) -/ simp only [gF, qSe]
  simp only [qout, sq'] at p hc
  --> p : 0 ≤ … + ∑ x ∈ range nQ, (sg x * (ip (qF x) (lin nG c gF) * ip (qF x) (lin nG c gF)) - (if x < nP + nM then 0 else 1) * ((∑ i ∈ range nG, c i * rE i x) * ∑ i ∈ range nG, c i * rE i x))
  --> hc : ∀ k < nG, ip (qF k) (lin nG c gF) = ip (qF k) f
  have tg := tlin (n := nG) (c := c) gt
  --> tg : Trial (lin nG c gF)
  have tH := tlin (n := nG) (c := c) thq
  --> tH : Trial (lin nG c hq)
  have tE := tlin (n := nG) (c := c) te
  --> tE : Trial (lin nG c fun i => lin nQ (rE i) qF)
  obtain ⟨r,tr,rfl⟩ : ∃ r : Fn, Trial r ∧ f=fun x => r x+1*lin nG c gF x := ⟨_, hf.sub tg, by simp⟩
  --> ⊢ (mu * ip (fun x => r x + 1 * lin nG c gF x) fun x => r x + 1 * lin nG c gF x) ≤ (((hth * ki (fun x => r x + 1 * lin nG c gF x) fun x => r x + 1 * lin nG c gF x) + po UU (fun x => r x + 1 * lin nG c gF x) fun x => r x + 1 * lin nG c gF x) - po De (fun x => r x + 1 * lin nG c gF x) fun x => r x + 1 * lin nG c gF x) + ∑ l ∈ range nQ, sg l * (ip (qF l) fun x => r x + 1 * lin nG c gF x) ^ 2
  have sp (l) : ip (qF l) (fun x => r x+1*lin nG c gF x)=ip (qF l) r+ip (qF l) (lin nG c gF) := by
    simp only [one_mul, ipc (qF l)]; /-> ⊢ ip (fun x => r x + lin nG c gF x) (qF l) = ip r (qF l) + ip (lin nG c gF) (qF l) -/ exact bip.add _ _ _ tr tg (qt l)
  simp only [sp] at hc ⊢
  --> hc : ∀ k < nG, ip (qF k) (lin nG c gF) = ip (qF k) r + ip (qF k) (lin nG c gF)
  --> ⊢ … ≤ … + ∑ x ∈ range nQ, sg x * (ip (qF x) r + ip (qF x) (lin nG c gF)) ^ 2
  have o (k) (hk : k<nG) : ip (qF k) r=0 := by linarith [hc k hk]
  have eE : ip (lin nG c fun i => lin nQ (rE i) qF) r=∑ l ∈ range nQ, (∑ i ∈ range nG, c i*rE i l)*ip (qF l) r := by
    rw [bip.l te tr]; simp only [bip.l qt tr, mul_sum, sum_mul, mul_assoc]; /-> ⊢ ∑ x ∈ range nG, ∑ i ∈ range nQ, c x * (rE x i * ip (qF i) r) = ∑ x ∈ range nQ, ∑ x_1 ∈ range nG, c x_1 * (rE x_1 x * ip (qF x) r) -/ exact sum_comm
  have S : ∑ l ∈ range nQ, (sg l*(ip (qF l) (lin nG c gF)*ip (qF l) (lin nG c gF))-(if l<nP+nM then 0 else 1)*((∑ i ∈ range nG, c i*rE i l)*∑ i ∈ range nG, c i*rE i l))+∑ l ∈ range nQ, (if l<nP then 1 else -1)*ip (qF l) r^2+2*ip (lin nG c fun i => lin nQ (rE i) qF) r ≤ ∑ l ∈ range nQ, sg l*(ip (qF l) r+ip (qF l) (lin nG c gF))^2 := by
    rw [eE, mul_sum, ← sum_add_distrib, ← sum_add_distrib]; refine sum_le_sum fun l _ => ?_
    --> l : ℕ;  x✝ : l ∈ range nQ  ⊢ … - … + … + 2 * ((∑ i ∈ range nG, c i * rE i l) * ip (qF l) r) ≤ …
    have : nG≤nP := Nat.le_add_right _ _
    by_cases a : l<nG
    --> a : l < nG
    · simp [sg, a, o l a, show l<nP+nM by omega]
    --> a : ¬l < nG
    by_cases b : l<nP+nM
    --> b : l < nP + nM
    · have e : (if l<nP then 1 else -1)=sg l := by simp [sg, a, b]
      simp only [rE, not_lt.1 a, b, and_self, if_true, mul_left_comm (c _), ← mul_sum, sq', e]; /-> ⊢ … - 0 * (sg l * ip (qF l) (lin nG c gF) * (sg l * ip (qF l) (lin nG c gF))) + sg l * ip (qF l) r ^ 2 + 2 * (sg l * ip (qF l) (lin nG c gF) * ip (qF l) r) ≤ … -/ linarith
    --> b : ¬l < nP + nM
    · simp only [sg, a, b, show ¬l<nP by omega, if_false]; /-> ⊢ 0 * … - 1 * … + -1 * ip (qF l) r ^ 2 + … ≤ 0 * … -/ linarith [sq_nonneg (∑ i ∈ range nG, c i*rE i l-ip (qF l) r)]
  have d0 : 0<del0 := exp_pos _
  have tR := tH.add (tE.const_mul 1)
  --> tR : Trial fun x => lin nG c hq x + 1 * lin nG c (fun i => lin nQ (rE i) qF) x
  have R := div_nonneg (ip0 fun x => (lin nG c hq x+1*lin nG c (fun i => lin nQ (rE i) qF) x)+del0*r x) d0.le
  --> R : 0 ≤ (ip (fun x => lin nG c hq x + 1 * lin nG c (fun i => lin nQ (rE i) qF) x + del0 * r x) fun x => lin nG c hq x + 1 * lin nG c (fun i => lin nQ (rE i) qF) x + del0 * r x) / del0
  rw [bip.sq tR tr, show ∀ a b c : ℝ, (a+2*del0*b+del0^2*c)/del0=a/del0+2*b+del0*c by intros; field_simp, bip.sq tH tE, ipc r, bip.add _ _ _ tH (tE.const_mul 1) tr, bip.mul, hqe tr] at R
  --> R : 0 ≤ (ip (lin nG c hq) (lin nG c hq) + 2 * 1 * ip (lin nG c fun i => lin nQ (rE i) qF) (lin nG c hq) + 1 ^ 2 * ip (lin nG c fun i => lin nQ (rE i) qF) (lin nG c fun i => lin nQ (rE i) qF)) / del0 + 2 * (hth * ki (lin nG c gF) r + po UU (lin nG c gF) r + -mu * ip (lin nG c gF) r + 1 * ip (lin nG c fun i => lin nQ (rE i) qF) r) + del0 * ip r r
  simp only [mul_one, one_pow, one_mul] at R
  --> R : 0 ≤ (ip (lin nG c hq) (lin nG c hq) + 2 * … + …) / del0 + 2 * (… + …) + del0 * ip r r
  rw [ipc (lin nG c gF), hqe tg] at p
  --> p : 0 ≤ hth * ki (lin nG c gF) (lin nG c gF) + po UU (lin nG c gF) (lin nG c gF) + -mu * ip (lin nG c gF) (lin nG c gF) - … - … + …
  have D := De0 fun x => r x+ -10*lin nG c gF x
  --> D : 0 ≤ po De (fun x => r x + -10 * lin nG c gF x) fun x => r x + -10 * lin nG c gF x
  rw [(bpo wDe).sq tr tg] at D ⊢
  --> D : 0 ≤ po De r r + 2 * -10 * po De (lin nG c gF) r + (-10) ^ 2 * po De (lin nG c gF) (lin nG c gF)
  --> ⊢ … ≤ … - (po De r r + 2 * 1 * po De (lin nG c gF) r + 1 ^ 2 * po De (lin nG c gF) (lin nG c gF)) + …
  rw [bip.sq tr tg, bki.sq tr tg, (bpo tU.weight).sq tr tg]
  --> ⊢ mu * (ip r r + 2 * 1 * ip (lin nG c gF) r + 1 ^ 2 * ip (lin nG c gF) (lin nG c gF)) ≤ hth * (ki r r + 2 * 1 * ki (lin nG c gF) r + 1 ^ 2 * ki (lin nG c gF) (lin nG c gF)) + (po UU r r + 2 * 1 * po UU (lin nG c gF) r + 1 ^ 2 * po UU (lin nG c gF) (lin nG c gF)) - … + …
  have C := crude h tr o; rw [tt] at C
  --> C : ∑ j ∈ range nJ, (jW j * ip (bG (jI j)) r) ^ 2 ≤ (hth - eps - 1.1 * hshare) * ki r r + ∑ l ∈ range nQ, (if l < nP then 1 else -1) * ip (qF l) r ^ 2
  linarith [mix hx tr, De1 tr]
end MU
end
end

-- Module Two
def Two.Facts : Prop :=
  ((0 : ℝ) < Numerics.«al2») ∧
  True
section
noncomputable section
namespace MU
open QM Finset Numerics Real Filter Topology
open ECG
notation "F₂" => Config 2 → ℝ
def m2 (a b c : ℝ) : Matrix (Fin 2) (Fin 2) ℝ := !![a,c;c,b]
lemma m2e (a b c) : m2 a b c 0 0=a ∧ m2 a b c 0 1=c ∧ m2 a b c 1 0=c ∧ m2 a b c 1 1=b := ⟨rfl,rfl,rfl,rfl⟩
lemma m2p {a b t : ℝ} (ha : 0<a) (hb : 0<b) (ht : 0≤t) : (m2 (a+t) (b+t) (-t)).PosDef := by
  refine .of_dotProduct_mulVec_pos (by ext i j; fin_cases i <;> fin_cases j <;> rfl) fun x hx => ?_
  --> x : Fin 2 → ℝ;  hx : x ≠ 0  ⊢ 0 < star x ⬝ᵥ (m2 (a + t) (b + t) (-t)).mulVec x
  have : 0<a*x 0^2+b*x 1^2+t*(x 0-x 1)^2 := by
    by_cases h : x 0=0
    --> h : x 0 = 0
    · have : x 1≠0 := fun k => hx (by ext i; /-> k : x 1 = 0;  i : Fin 2  ⊢ x i = 0 i -/ fin_cases i <;> simpa)
      positivity
    --> h : ¬x 0 = 0
    · positivity
  simp [Matrix.mulVec, dotProduct, m2e]; /-> ⊢ 0 < x 0 * ((a + t) * x 0 + -(t * x 1)) + x 1 * (-(t * x 0) + (b + t) * x 1) -/ linarith
def NN (u : Fin 2 → ℝ) (s x : Config 2) := ‖combo u x-combo u s‖^2
def RR (x : Config 2) := ‖combo ![1,-1] x-0‖
lemma RRe (x) : RR x=‖x 0-x 1‖ := by simp [RR, combo, sub_eq_add_neg]
def ww (A : Matrix (Fin 2) (Fin 2) ℝ) (s x : Config 2) : ℝ := u0+3*al*(A 0 0+A 1 1)-2*al*(NN (A 0) s x+NN (A 1) s x)-1/RR x
@[fun_prop] lemma sNN (u s) : Slow (NN u s) := by unfold NN; apply Tempered.slow; simp only [combo, Fin.sum_univ_two]; /-> ⊢ Tempered fun x => ‖u 0 • x 0 + u 1 • x 1 - (u 0 • s 0 + u 1 • s 1)‖ ^ 2 -/ fun_prop
@[fun_prop] lemma wNN (u s) : Weight (NN u s) := (sNN u s).weight
@[fun_prop] lemma w2NN (u s) : Weight₂ (NN u s) := (sNN u s).weight₂
lemma wR : Weight₂ fun x => 1/RR x := by simp only [RRe]; /-> ⊢ Weight₂ fun x => 1 / ‖x 0 - x 1‖ -/ fun_prop (disch := decide)
lemma www (A s) : Weight₂ (ww A s) := Weight₂.sub (by fun_prop) wR
lemma inn (x y : Space) : inner ℝ x y=x 0*y 0+x 1*y 1+x 2*y 2 := by simp [PiLp.inner_apply, Fin.sum_univ_three, mul_comm]
lemma cb (u) (x : Config 2) (k) : combo u x k=u 0*x 0 k+u 1*x 1 k := by simp [combo]
lemma cb1 (u) (m s : Config 2) (k) : combo u m k-combo u s k=u 0*(m 0 k-s 0 k)+u 1*(m 1 k-s 1 k) := by simp only [cb]; /-> ⊢ u 0 * (m 0).ofLp k + u 1 * (m 1).ofLp k - (u 0 * (s 0).ofLp k + u 1 * (s 1).ofLp k) = … -/ ring
lemma cb2 (m : Config 2) (k) : combo ![1,-1] m k-(0:Space) k=m 0 k-m 1 k := by simp [cb]; /-> ⊢ (m 0).ofLp k + -(m 1).ofLp k = (m 0).ofLp k - (m 1).ofLp k -/ ring
lemma cv1 (a b c u v) : cov (m2 a b c) u v=eCov a b c (u 0) (u 1) (v 0) (v 1) := by simp [cov, m2e, eCov]; /-> ⊢ u 0 * a * v 0 + u 0 * c * v 1 + (u 1 * c * v 0 + u 1 * b * v 1) = u 0 * (a * v 0 + c * v 1) + u 1 * (c * v 0 + b * v 1) -/ ring
lemma cv2 (a b c) : eCov a b c 1 (-1) 1 (-1)=a-c-c+b := by unfold eCov; /-> ⊢ 1 * (a * 1 + c * -1) + -1 * (c * 1 + b * -1) = a - c - c + b -/ ring
lemma bUe (n x) : bUp n x (exp (-x)) (boys n x)=boys (n+1) x := by
  unfold bUp; split_ifs with h
  --> h : tiny < x  ⊢ ((2 * ↑n + 1) * boys n x - rexp (-x)) / (2 * x) = boys (n + 1) x
  · have hx : 0<x := lt_trans (by norm_num [tiny]) h
    rw [boys_succ]; field_simp; /-> ⊢ 2 * x * boys (n + 1) x + rexp (-x) - rexp (-x) = 2 * x * boys (n + 1) x -/ ring
  --> h : ¬tiny < x  ⊢ boys (n + 1) x = boys (n + 1) x
  · rfl
lemma une : (![1,-1] : Fin 2 → ℝ)≠0 := by simp
section
variable {a b c d e f k0 k1 k2 : ℝ} (s t m : Config 2)
lemma av2 (h : (m2 k0 k1 k2).PosDef) : avg (m2 k0 k1 k2) m (ww (m2 a b c) s) = eA2 a b c d e f k0 k1 k2 (s 0 0) (s 0 1) (s 0 2) (s 1 0) (s 1 1) (s 1 2) (t 0 0) (t 0 1) (t 0 2) (t 1 0) (t 1 1) (t 1 2) (m 0 0) (m 0 1) (m 0 2) (m 1 0) (m 1 1) (m 1 2) := by
  unfold ww; rw [avg_sub h _ (by fun_prop) wR.weight, avg_sub h _ (by fun_prop) (by fun_prop), avg_const h, avg_const_mul, avg_add h _ (wNN _ _) (wNN _ _)]
  --> ⊢ (u0 + 3 * al * (m2 a b c 0 0 + m2 a b c 1 1) - 2 * al * (avg (m2 k0 k1 k2) m (NN (m2 a b c 0) s) + avg (m2 k0 k1 k2) m (NN (m2 a b c 1) s)) - avg (m2 k0 k1 k2) m fun x => 1 / RR x) = …
  unfold NN RR; simp only [avg_sq h, avg_inv h une]
  --> ⊢ … - 2 * al * (‖combo (m2 a b c 0) m - combo (m2 a b c 0) s‖ ^ 2 + 3 / 2 * cov (m2 k0 k1 k2) (m2 a b c 0) (m2 a b c 0) + (‖combo (m2 a b c 1) m - combo (m2 a b c 1) s‖ ^ 2 + 3 / 2 * cov (m2 k0 k1 k2) (m2 a b c 1) (m2 a b c 1))) - qm_avg_inv (cov (m2 k0 k1 k2) ![1, -1] ![1, -1]) (‖combo ![1, -1] m - 0‖ ^ 2) = …
  simp only [nsq, cb1, cb2, cv1, m2e, Matrix.cons_val_zero, Matrix.cons_val_one, cv2, eA2, qm_avg_inv, b0e]
lemma av4 (h : (m2 k0 k1 k2).PosDef) : avg (m2 k0 k1 k2) m (fun x => ww (m2 a b c) s x*ww (m2 d e f) t x) = eA4 a b c d e f k0 k1 k2 (s 0 0) (s 0 1) (s 0 2) (s 1 0) (s 1 1) (s 1 2) (t 0 0) (t 0 1) (t 0 2) (t 1 0) (t 1 1) (t 1 2) (m 0 0) (m 0 1) (m 0 2) (m 1 0) (m 1 1) (m 1 2) := by
  have E (p q n0 n1 n2 n3 r : ℝ) : (p-2*al*(n0+n1)-1/r)*(q-2*al*(n2+n3)-1/r) = p*q-2*al*q*(n0+n1)-2*al*p*(n2+n3)-(p+q)*(1/r)+1/r^2+2*al*(n0/r+n1/r+n2/r+n3/r)+4*al^2*(n0*n2+n0*n3+n1*n2+n1*n3) := by ring
  simp only [ww, E, RRe, m2e, eA4]
  generalize u0+3*al*(a+b)=p; generalize u0+3*al*(d+e)=q
  --> p q : ℝ  ⊢ (long)
  simp (disch := fun_prop (disch := decide)) only [avg_add h, avg_sub h, avg_const_mul, avg_const h]
  simp only [← RRe]; unfold NN RR
  simp only [avg_sq h, avg_inv h une, avg_inv_sq h une, avg_sq_div_norm h une, avg_sq_mul_sq h]
  simp only [nsq, inn, PiLp.sub_apply, cb1, cb2, cv1, m2e, Matrix.cons_val_zero, Matrix.cons_val_one, cv2, qm_avg_inv, qm_avg_inv_sq, qm_avg_sq_div, b0e, bUe, eDiv, eFour]
lemma gQ : gauss (m2 a b c) s m = exp (-eQ a b c (m 0 0-s 0 0) (m 0 1-s 0 1) (m 0 2-s 0 2) (m 1 0-s 1 0) (m 1 1-s 1 1) (m 1 2-s 1 2)) := by
  unfold gauss; congr 2; simp only [Fin.sum_univ_two, inn, PiLp.sub_apply, m2e, eQ, sq3]; ring
def hh2 (A : Matrix (Fin 2) (Fin 2) ℝ) (s x : Config 2) := ww A s x*gauss A s x
def om (x : Config 2) := 1-exp (-tau*RR x^2)
lemma taup : 0<tau := exp_pos _
lemma sex : Slow fun x => exp (-tau*RR x^2) := by
  simp only [RRe]; /-> ⊢ Slow fun x => rexp (-tau * ‖x 0 - x 1‖ ^ 2) -/ exact (Tempered.exp (by fun_prop) 0 fun x => by nlinarith [taup, sq_nonneg ‖x 0-x 1‖]).slow
@[fun_prop] lemma som : Slow om := (Slow.const 1).sub sex
lemma avo (h : (m2 k0 k1 k2).PosDef) : let th := tau/(1+tau*(k0-k2-k2+k1))
    let L := m2 (k0-th*((k0-k2)*(k0-k2))) (k1-th*((k2-k1)*(k2-k1))) (k2-th*((k0-k2)*(k2-k1)))
    L.PosDef ∧ ∃ z : Config 2, (∀ k, z 0 k=m 0 k-(k0-k2)*(th*(m 0 k-m 1 k)) ∧ z 1 k=m 1 k-(k2-k1)*(th*(m 0 k-m 1 k))) ∧ ∀ F, Weight F →
    avg (m2 k0 k1 k2) m (fun x => om x*F x)=avg (m2 k0 k1 k2) m F-√(1-th*(k0-k2-k2+k1))^3*exp (-th*sq3 (m 0 0-m 1 0) (m 0 1-m 1 1) (m 0 2-m 1 2))*avg L z F := by
  intro th L
  --> th : ℝ;  L : Matrix (Fin 2) (Fin 2) ℝ  ⊢ (long)
  have c : cov (m2 k0 k1 k2) ![1,-1] ![1,-1]=k0-k2-k2+k1 := by simp [cv1, cv2]
  have p : 0<k0-k2-k2+k1 := by have := h.dotProduct_mulVec_pos une; simp [Matrix.mulVec, dotProduct, m2e] at this; /-> this : 0 < k0 + -k2 + (k1 + -k2) -/ linarith
  have t := taup
  --> t : 0 < tau  ⊢ (long)
  have l : pulledCov (m2 k0 k1 k2) ![1,-1] th=L := by
    ext i j; simp only [pulledCov, Matrix.sub_apply, Matrix.smul_apply, Matrix.vecMulVec_apply, Matrix.mulVec, dotProduct, Fin.sum_univ_two]
    --> i j : Fin 2
    --> ⊢ m2 k0 k1 k2 i j - th • ((m2 k0 k1 k2 i 0 * ![1, -1] 0 + m2 k0 k1 k2 i 1 * ![1, -1] 1) * (m2 k0 k1 k2 j 0 * ![1, -1] 0 + m2 k0 k1 k2 j 1 * ![1, -1] 1)) = L i j
    revert i j; simp only [Fin.forall_fin_two, L, m2e, Matrix.cons_val_zero, Matrix.cons_val_one, smul_eq_mul]; /-> ⊢ (k0 - th * ((k0 * 1 + k2 * -1) * (k0 * 1 + k2 * -1)) = k0 - th * ((k0 - k2) * (k0 - k2)) ∧ k2 - th * ((k0 * 1 + k2 * -1) * (k2 * 1 + k1 * -1)) = k2 - th * ((k0 - k2) * (k2 - k1))) ∧ k2 - th * ((k2 * 1 + k1 * -1) * (k0 * 1 + k2 * -1)) = k2 - th * ((k0 - k2) * (k2 - k1)) ∧ k1 - th * ((k2 * 1 + k1 * -1) * (k2 * 1 + k1 * -1)) = k1 - th * ((k2 - k1) * (k2 - k1)) -/ refine ⟨⟨?_,?_⟩,?_,?_⟩ <;> ring
  refine ⟨l ▸ posDef_pulledCov h (by positivity) (by rw [c, div_mul_eq_mul_div, div_lt_one (by positivity)]; linarith), pulledCentre (m2 k0 k1 k2) ![1,-1] th m 0, fun k => ?_, fun F hF => ?_⟩
  --> k : Fin 3
  --> ⊢ (pulledCentre (m2 k0 k1 k2) ![1, -1] th m 0 0).ofLp k = … ∧ (pulledCentre (m2 k0 k1 k2) ![1, -1] th m 0 1).ofLp k = …
  · simp only [pulledCentre, Pi.sub_apply, PiLp.sub_apply, PiLp.smul_apply, cb2, Matrix.mulVec, dotProduct, Fin.sum_univ_two, m2e, Matrix.cons_val_zero, Matrix.cons_val_one, smul_eq_mul]; /-> ⊢ (m 0).ofLp k - (k0 * 1 + k2 * -1) * … = (m 0).ofLp k - (k0 - k2) * … ∧ (m 1).ofLp k - (k2 * 1 + k1 * -1) * (th * ((m 0).ofLp k - (m 1).ofLp k)) = (m 1).ofLp k - (k2 - k1) * (th * ((m 0).ofLp k - (m 1).ofLp k)) -/ constructor <;> ring
  --> F : Config 2 → ℝ;  hF : Weight F
  --> ⊢ … = avg (m2 k0 k1 k2) m F - … * avg L (pulledCentre (m2 k0 k1 k2) ![1, -1] th m 0) F
  simp only [om, one_sub_mul]; rw [avg_sub h _ hF (hF.slow_mul sex)]; unfold RR
  --> ⊢ (avg (m2 k0 k1 k2) m F - avg (m2 k0 k1 k2) m fun x => rexp (-tau * ‖combo ![1, -1] x - 0‖ ^ 2) * F x) = …
  rw [avg_exp_mul h t.le (θ := th) (by rw [c]), l, c, nsq]; simp only [cb2]
def io (f g : F₂) := ∫ x, om x*f x*g x
def i2 (f g : F₂) := ∫ x, f x*g x
lemma eFe (hA : (m2 a b c).PosDef) (hB : (m2 d e f).PosDef) (md) : eF md a b c d e f (s 0 0) (s 0 1) (s 0 2) (s 1 0) (s 1 1) (s 1 2) (t 0 0) (t 0 1) (t 0 2) (t 1 0) (t 1 1) (t 1 2) =
    if md=0 then io (hh2 (m2 a b c) s) (gauss (m2 d e f) t)/zz-i2 (gauss (m2 a b c) s) (gauss (m2 d e f) t)
    else if md=1 then io (hh2 (m2 a b c) s) (hh2 (m2 d e f) t)/zz-i2 (hh2 (m2 a b c) s) (gauss (m2 d e f) t)
    else io (gauss (m2 a b c) s) (gauss (m2 d e f) t)/zz := by
  have I (F : F₂) {G : F₂} (h : ∀ x, G x=F x*(gauss (m2 a b c) s x*gauss (m2 d e f) t x)) := (congrArg (integral volume) (funext h)).trans (integral_mul_gauss_mul hA hB s t F)
  --> I : ∀ (F : Config 2 → ℝ) {G : Config 2 → ℝ}, (∀ (x : Config 2), G x = F x * (gauss (m2 a b c) s x * gauss (m2 d e f) t x)) → integral volume G = overlap (m2 a b c) (m2 d e f) s t * avg (m2 a b c + m2 d e f)⁻¹ (centre (m2 a b c) (m2 d e f) s t) F
  have i1 : io (hh2 (m2 a b c) s) (gauss (m2 d e f) t)=_ := I (fun x => om x*ww (m2 a b c) s x) fun x => by unfold hh2; /-> x : Config 2  ⊢ om x * (ww (m2 a b c) s x * gauss (m2 a b c) s x) * gauss (m2 d e f) t x = om x * ww (m2 a b c) s x * (gauss (m2 a b c) s x * gauss (m2 d e f) t x) -/ ring
  --> i1 : io (hh2 (m2 a b c) s) (gauss (m2 d e f) t) = overlap (m2 a b c) (m2 d e f) s t * avg (m2 a b c + m2 d e f)⁻¹ (centre (m2 a b c) (m2 d e f) s t) fun x => om x * ww (m2 a b c) s x
  have i3 : io (hh2 (m2 a b c) s) (hh2 (m2 d e f) t)=_ := I (fun x => om x*(ww (m2 a b c) s x*ww (m2 d e f) t x)) fun x => by unfold hh2; /-> x : Config 2  ⊢ om x * (ww (m2 a b c) s x * gauss (m2 a b c) s x) * (ww (m2 d e f) t x * gauss (m2 d e f) t x) = om x * (ww (m2 a b c) s x * ww (m2 d e f) t x) * (gauss (m2 a b c) s x * gauss (m2 d e f) t x) -/ ring
  --> i3 : io (hh2 (m2 a b c) s) (hh2 (m2 d e f) t) = overlap (m2 a b c) (m2 d e f) s t * avg (m2 a b c + m2 d e f)⁻¹ (centre (m2 a b c) (m2 d e f) s t) fun x => om x * (ww (m2 a b c) s x * ww (m2 d e f) t x)
  have i4 : io (gauss (m2 a b c) s) (gauss (m2 d e f) t)=_ := I (fun x => om x*1) fun x => by ring
  --> i4 : io (gauss (m2 a b c) s) (gauss (m2 d e f) t) = overlap (m2 a b c) (m2 d e f) s t * avg (m2 a b c + m2 d e f)⁻¹ (centre (m2 a b c) (m2 d e f) s t) fun x => om x * 1
  have i5 : i2 (gauss (m2 a b c) s) (gauss (m2 d e f) t)=_ := I (fun x => 1) fun x => by ring
  --> i5 : i2 (gauss (m2 a b c) s) (gauss (m2 d e f) t) = overlap (m2 a b c) (m2 d e f) s t * avg (m2 a b c + m2 d e f)⁻¹ (centre (m2 a b c) (m2 d e f) s t) fun x => 1
  have i6 : i2 (hh2 (m2 a b c) s) (gauss (m2 d e f) t)=_ := I (ww (m2 a b c) s) fun x => by unfold hh2; /-> x : Config 2  ⊢ ww (m2 a b c) s x * gauss (m2 a b c) s x * gauss (m2 d e f) t x = ww (m2 a b c) s x * (gauss (m2 a b c) s x * gauss (m2 d e f) t x) -/ ring
  --> i6 : i2 (hh2 (m2 a b c) s) (gauss (m2 d e f) t) = overlap (m2 a b c) (m2 d e f) s t * avg (m2 a b c + m2 d e f)⁻¹ (centre (m2 a b c) (m2 d e f) s t) (ww (m2 a b c) s)
  rw [i1,i3,i4,i5,i6]; clear I i1 i3 i4 i5 i6
  let dt := (a+d)*(b+e)-(c+f)*(c+f)
  have D : (m2 a b c+m2 d e f).det=dt := by rw [Matrix.det_fin_two]; /-> ⊢ (m2 a b c + m2 d e f) 0 0 * (m2 a b c + m2 d e f) 1 1 - (m2 a b c + m2 d e f) 0 1 * (m2 a b c + m2 d e f) 1 0 = dt -/ rfl
  have K : (m2 a b c+m2 d e f)⁻¹=m2 ((b+e)/dt) ((a+d)/dt) (-(c+f)/dt) := by
    rw [Matrix.inv_def, D, Matrix.adjugate_fin_two]; ext i j; /-> i j : Fin 2  ⊢ (Ring.inverse dt • !![(m2 a b c + m2 d e f) 1 1, -(m2 a b c + m2 d e f) 0 1; -(m2 a b c + m2 d e f) 1 0, (m2 a b c + m2 d e f) 0 0]) i j = m2 ((b + e) / dt) ((a + d) / dt) (-(c + f) / dt) i j -/ fin_cases i <;> fin_cases j <;> simp [m2, div_eq_inv_mul]
  have P := (hA.add hB).inv; rw [K] at P
  --> P : (m2 ((b + e) / dt) ((a + d) / dt) (-(c + f) / dt)).PosDef  ⊢ (long)
  obtain ⟨Q,y,hy,o⟩ := avo (centre (m2 a b c) (m2 d e f) s t) P
  --> y : Config 2  ⊢ (long)
  rw [K, o _ (www _ _).weight, o _ ((www _ _).mul (www _ _)), o _ (.const 1), avg_const P, avg_const Q, av2 (d := d) (e := e) (f := f) s t _ P, av4 s t _ P, av2 (d := d) (e := e) (f := f) s t _ Q, av4 s t _ Q, ECG.overlap, gQ, gQ, ← exp_add, D]
  have z (o p q r u v : ℝ) : (if md=0 then o*p/zz-o*q else if md=1 then o*r/zz-o*u else o*v/zz)=o*(if md=0 then p/zz-q else if md=1 then r/zz-u else v/zz) := by split_ifs <;> ring
  rw [z]; simp only [hy, mul_one]; simp only [centre, K, act, cb, Pi.add_apply, PiLp.add_apply, m2e]; rfl
end
def SC : Particles 2 := ⟨fun _ => 1/al, fun x => u0-1/RR x, fun _ => True⟩
lemma wSC : Weight SC.potential := (Weight.const _).sub wR.weight
lemma bC : Bil (form SC) := ⟨fun _ _ _ _ => form_comm, fun _ _ _ => form_add wSC, fun c _ _ => form_const_mul c⟩
lemma dh2 {A} (h : Matrix.PosDef A) (s) : Decays₂ (hh2 A s) := (www A s).mul_rapid (trial_gauss h s).rapid
lemma grC {A} (h : Matrix.PosDef A) (s) {G : F₂} (hG : Trial G) : form SC (gauss A s) G=∫ x, hh2 A s x*G x := by
  refine green [] wSC (trial_gauss h s) hG (dh2 h s).weight (fun _ _ => ContDiff.contDiffAt (by fun_prop)) fun x _ => ?_
  --> x : Config 2;  x✝ : Apart [] x
  --> ⊢ -∑ i, lapOf i (gauss A s) x / (2 * SC.mass i) + SC.potential x * gauss A s x = hh2 A s x
  simp only [lapOf_gauss h, SC, Fin.sum_univ_two, hh2, ww, NN, div_eq_mul_inv, mul_inv, inv_inv, one_mul]; /-> ⊢ -((4 * ‖combo (A 0) x - combo (A 0) s‖ ^ 2 - 6 * A 0 0) * gauss A s x * (2⁻¹ * al) + (4 * ‖combo (A 1) x - combo (A 1) s‖ ^ 2 - 6 * A 1 1) * gauss A s x * (2⁻¹ * al)) + (u0 - (RR x)⁻¹) * gauss A s x = (u0 + 3 * al * (A 0 0 + A 1 1) - 2 * al * (‖combo (A 0) x - combo (A 0) s‖ ^ 2 + ‖combo (A 1) x - combo (A 1) s‖ ^ 2) - (RR x)⁻¹) * gauss A s x -/ ring
lemma Ce {G : F₂} (h : Trial G) : form SC G G=al/2*((∫ x, gradSqOf 0 G x)+∫ x, gradSqOf 1 G x)+u0*(∫ x, G x^2)-∫ x, 1/‖x 0-x 1‖*G x^2 := by
  rw [form_self, energy_eq wSC h]; simp only [SC, sub_mul, RRe, Fin.sum_univ_two]
  --> ⊢ (∫ (x : Config 2), gradSqOf 0 G x) / (2 * (1 / al)) + (∫ (x : Config 2), gradSqOf 1 G x) / (2 * (1 / al)) + ∫ (x : Fin 2 → Space), u0 * G x ^ 2 - 1 / ‖x 0 - x 1‖ * G x ^ 2 = …
  rw [integral_sub (by fun_prop) (by fun_prop (disch := decide)), integral_const_mul]; simp only [div_eq_mul_inv, mul_inv, inv_inv, one_mul]; /-> ⊢ (∫ (x : Config 2), gradSqOf 0 G x) * (2⁻¹ * al) + (∫ (x : Config 2), gradSqOf 1 G x) * (2⁻¹ * al) + ((u0 * ∫ (a : Fin 2 → Space), G a ^ 2) - ∫ (a : Fin 2 → Space), ‖a 0 - a 1‖⁻¹ * G a ^ 2) = (al * 2⁻¹ * … + u0 * ∫ (x : Config 2), G x ^ 2) - ∫ (x : Config 2), ‖x 0 - x 1‖⁻¹ * G x ^ 2 -/ ring
lemma C0 (p : 0<al2) {G : F₂} (h : Trial G) : zz*(∫ x, G x^2)+zz/tau*(∫ x, 1/‖x 0-x 1‖^2*G x^2)≤form SC G G := by
  obtain ⟨F,a⟩ := h.exists_approximates
  --> F : ℕ → Config 2 → ℝ;  a : Approximates F G
  refine le_of_tendsto_of_tendsto' ((a.value.sq.integral.const_mul _).add ((a.value.sq.integral_mul (by fun_prop (disch := decide))).const_mul _)) (a.tendsto_form a wSC) fun n => ?_
  --> n : ℕ
  --> ⊢ (zz * ∫ (x : Config 2), F n x ^ 2) + zz / tau * ∫ (x : Config 2), 1 / ‖x 0 - x 1‖ ^ 2 * F n x ^ 2 ≤ form SC (F n) (F n)
  have t := taup; have z : 0<zz := exp_pos _
  --> t : 0 < tau
  have h1 := mul_le_mul_of_nonneg_left (add_le_add (coulomb_pair_le (a.test n) (i := 0) (j := 1) (by decide) (1/(2*al2))) (coulomb_pair_le (a.test n) (i := 1) (j := 0) (by decide) (1/(2*al2)))) (half_pos p).le
  --> h1 : al2 / 2 * ((2 * (1 / (2 * al2)) * ∫ (x : Config 2), 1 / ‖x 0 - x 1‖ * F n x ^ 2) + 2 * (1 / (2 * al2)) * ∫ (x : Config 2), 1 / ‖x 1 - x 0‖ * F n x ^ 2) ≤ al2 / 2 * (((∫ (x : Config 2), gradSqOf 0 (F n) x) + (1 / (2 * al2)) ^ 2 * ∫ (x : Config 2), F n x ^ 2) + ((∫ (x : Config 2), gradSqOf 1 (F n) x) + (1 / (2 * al2)) ^ 2 * ∫ (x : Config 2), F n x ^ 2))
  have := add_le_add h1 (mul_le_mul_of_nonneg_left (add_le_add (hardy_pair (a.test n) (i := 0) (j := 1) (by decide)) (hardy_pair (a.test n) (i := 1) (j := 0) (by decide))) (show 0≤zz/(2*tau) by positivity))
  have e (x : Config 2) : ‖x 1-x 0‖=‖x 0-x 1‖ := norm_sub_rev _ _
  simp only [e] at this
  rw [Ce (a.test n).trial, ← sub_nonneg, u0, show al=al2+4*zz/tau by simp [al2]]; refine (sub_nonneg.2 this).trans_eq ?_
  generalize (∫ x : Config 2, 1/‖x 0-x 1‖*F n x^2)=v; generalize (∫ x : Config 2, 1/‖x 0-x 1‖^2*F n x^2)=w; field_simp; /-> v w : ℝ  ⊢ (long) -/ ring
lemma ptw {r : ℝ} (hr : 0<r) (e d : ℝ) : 0≤(1-exp (-tau*r^2))*e^2/zz+2*e*d+zz*d^2+zz/tau*(1/r^2*d^2) := by
  have t := taup; have z : 0<zz := exp_pos _
  --> t : 0 < tau
  have : tau*r^2/(tau*r^2+1)≤1-exp (-tau*r^2) := by
    rw [neg_mul, exp_neg, le_sub_comm]; refine (inv_anti₀ (by positivity) (add_one_le_exp _)).trans_eq ?_; field_simp; /-> ⊢ 1 = tau * r ^ 2 + 1 - tau * r ^ 2 -/ ring
  calc 0 ≤ (tau*r^2*e+zz*(tau*r^2+1)*d)^2/(zz*tau*r^2*(tau*r^2+1)) := by positivity
    _ = tau*r^2/(tau*r^2+1)*e^2/zz+2*e*d+zz*d^2+zz/tau*(1/r^2*d^2) := by field_simp; /-> ⊢ … = tau * r ^ 2 * (e * (tau * r ^ 2 * e + zz * (tau * r ^ 2 + 1) * d * 2) + zz ^ 2 * (tau * r ^ 2 + 1) * d ^ 2) + zz ^ 2 * (tau * r ^ 2 + 1) * d ^ 2 -/ ring
    _ ≤ _ := by gcongr
def tp (f g : Fn) (x : Config 2) := f (x 0)*g (x 1)
lemma ttp {f g} (hf : Trial f) (hg : Trial g) : Trial (tp f g) := by unfold tp; fun_prop
lemma itp (f g h k) : ∫ x, tp f g x*tp h k x=ip f h*ip g k := by
  have := integral_fintype_prod_volume_eq_prod (𝕜 := ℝ) ![fun x => f x*h x, fun x => g x*k x]
  simp only [Fin.prod_univ_two, Matrix.cons_val_zero, Matrix.cons_val_one] at this
  rw [ip, ip, ← this]; congr 1; ext x; unfold tp; ring
lemma bi2 : Bil i2 := ⟨fun f g _ _ => by simp only [i2, mul_comm], fun f g h _ _ _ => by
  --> ⊢ i2 (fun x => f x + g x) h = i2 f h + i2 g h
  simp only [i2, add_mul]; exact integral_add (by fun_prop) (by fun_prop), fun c f g => by simp only [i2, mul_assoc, integral_const_mul]⟩
def MF (x : Config 2) := ∑ p ∈ range mN ×ˢ range mN, mM p.1 p.2*tp (bG p.1) (bG p.2) x
lemma tb (p : ℕ × ℕ) : Trial (tp (bG p.1) (bG p.2)) := ttp (bt _) (bt _)
lemma bazley (hp : 0<al2) {G : F₂} (hG : Trial G) : 2*i2 MF G-yYY-yMM+2*yYM ≤ form SC G G := by
  let A (i) := m2 (yA i 0+yT i) (yA i 1+yT i) (-yT i)
  have P (i) : (A i).PosDef := m2p (exp_pos _) (exp_pos _) (abs_nonneg _)
  let s (i) : Config 2 := fun p => pt (yX i p)
  have t (i) := trial_gauss (P i) (s i)
  --> t : ∀ (i : ℕ), Trial (gauss (A i) (s i))
  have d (i) := dh2 (P i) (s i)
  --> d : ∀ (i : ℕ), Decays₂ (hh2 (A i) (s i))
  have I {f g : F₂} (a : Decays₂ f) (b : Decays₂ g) : Integrable fun x => f x*g x := a.memLp.integrable_mul b.memLp
  let Y := lin nY yC fun i => gauss (A i) (s i)
  let W := lin nY yC fun i => hh2 (A i) (s i)
  have tY : Trial Y := tlin t
  have dW : Decays₂ W := Decays₂.sum _ fun i _ => (d i).const_mul _
  have tM : Trial MF := Trial.sum _ fun p _ => (tb p).const_mul _
  have e1 {G} (hG : Trial G) : form SC Y G=i2 W G := by
    rw [bC.l t hG]; simp only [i2, W, lin, sum_mul, mul_assoc, grC (P _) _ hG]
    --> ⊢ ∑ x ∈ range nY, yC x * ∫ (x_1 : Config 2), hh2 (A x) (s x) x_1 * G x_1 = ∫ (x : Config 2), ∑ x_1 ∈ range nY, yC x_1 * (hh2 (A x_1) (s x_1) x * G x)
    rw [integral_finsetSum _ fun i _ => (I (d i) hG.decays₂).const_mul _]; /-> ⊢ … = ∑ i ∈ range nY, ∫ (a : Config 2), yC i * (hh2 (A i) (s i) a * G a) -/ simp only [integral_const_mul]
  have O {ι κ : Type} (S : Finset ι) (T : Finset κ) (c : ι → ℝ) (d : κ → ℝ) {u : ι → F₂} {v : κ → F₂} (hu : ∀ i, Decays₂ (u i)) (hv : ∀ i, Decays₂ (v i)) :
      io (fun x => ∑ i ∈ S, c i*u i x) (fun x => ∑ i ∈ T, d i*v i x)=∑ i ∈ S, ∑ j ∈ T, c i*io (u i) (v j)*d j := by
    unfold io; rw [← integral_sum_mul_sum _ _ _ _ fun i _ j _ => I ((hu i).slow_mul som) (hv j)]; congr 1; ext x; congr 1; rw [mul_sum]; ssum; /-> x : Config 2;  x✝¹ : ι;  x✝ : x✝¹ ∈ S  ⊢ om x * (c x✝¹ * u x✝¹ x) = c x✝¹ * (om x * u x✝¹ x) -/ ring
  have oc (f g) : io f g=io g f := by unfold io; congr 1; ext x; /-> x : Config 2  ⊢ om x * f x * g x = om x * g x * f x -/ ring
  have y (i j) : yy i j=io (hh2 (A i) (s i)) (hh2 (A j) (s j))/zz-i2 (hh2 (A i) (s i)) (gauss (A j) (s j)) := eFe (s i) (s j) (P i) (P j) 1
  have e2 : yYY=io W W/zz-i2 W Y := by
    rw [yYY, ← tri]
    --> ⊢ ∑ i ∈ range nY, ∑ j ∈ range nY, yC i * yy i j * yC j = io W W / zz - i2 W Y
    · rw [show io W W=_ from O _ _ _ _ d d]; simp only [y, i2, W, Y, lin]
      --> ⊢ ∑ x ∈ range nY, ∑ x_1 ∈ range nY, yC x * (io (hh2 (A x) (s x)) (hh2 (A x_1) (s x_1)) / zz - ∫ (x_2 : Config 2), hh2 (A x) (s x) x_2 * gauss (A x_1) (s x_1) x_2) * yC x_1 = (∑ i ∈ range nY, ∑ j ∈ range nY, yC i * io (hh2 (A i) (s i)) (hh2 (A j) (s j)) * yC j) / zz - ∫ (x : Config 2), (∑ i ∈ range nY, yC i * hh2 (A i) (s i) x) * ∑ i ∈ range nY, yC i * gauss (A i) (s i) x
      rw [integral_sum_mul_sum _ _ _ _ fun i _ j _ => I (d i) (t j).decays₂]
      --> ⊢ … = … - ∑ i ∈ range nY, ∑ j ∈ range nY, (yC i * ∫ (x : Config 2), hh2 (A i) (s i) x * gauss (A j) (s j) x) * yC j
      simp only [sum_div, ← sum_sub_distrib]; ssum; /-> x✝³ : ℕ;  x✝² : x✝³ ∈ range nY;  x✝¹ : ℕ;  x✝ : x✝¹ ∈ range nY  ⊢ yC x✝³ * (io (hh2 (A x✝³) (s x✝³)) (hh2 (A x✝¹) (s x✝¹)) / zz - ∫ (x : Config 2), hh2 (A x✝³) (s x✝³) x * gauss (A x✝¹) (s x✝¹) x) * yC x✝¹ = yC x✝³ * io (hh2 (A x✝³) (s x✝³)) (hh2 (A x✝¹) (s x✝¹)) * yC x✝¹ / zz - (yC x✝³ * ∫ (x : Config 2), hh2 (A x✝³) (s x✝³) x * gauss (A x✝¹) (s x✝¹) x) * yC x✝¹ -/ ring
    --> ⊢ ∀ (i j : ℕ), yC i * yy i j * yC j = yC j * yy j i * yC i
    · intro i j; simp only [y, i2, A, ← grC (P _) _ (t _)]; rw [form_comm, oc]; /-> i j : ℕ  ⊢ (long) -/ ring
  have p (a b) : (m2 (bA a) (bA b) 0).PosDef := by simpa using m2p (bpos a) (bpos b) le_rfl
  have e (a b) : tp (bG a) (bG b)=gauss (m2 (bA a) (bA b) 0) ![pt (bX a),pt (bX b)] := by
    ext x; simp only [tp, bG, gs, ← exp_add, gQ, nsq, eQ]; congr 1; simp; /-> x : Config 2  ⊢ (long) -/ ring
  have db (p) := (tb p).decays₂
  --> db : ∀ (p : ℕ × ℕ), Decays₂ (tp (bG p.1) (bG p.2))
  have e3 : yYM=io W MF/zz-i2 Y MF := by
    rw [show io W MF=_ from O _ _ _ _ d db]
    --> ⊢ yYM = (∑ i ∈ range nY, ∑ j ∈ range mN ×ˢ range mN, yC i * io (hh2 (A i) (s i)) (tp (bG j.1) (bG j.2)) * mM j.1 j.2) / zz - i2 Y MF
    simp only [i2, Y, MF, lin]; rw [integral_sum_mul_sum _ _ _ _ fun i _ j _ => I (t i).decays₂ (db j)]
    --> ⊢ yYM = … - ∑ i ∈ range nY, ∑ j ∈ range mN ×ˢ range mN, (yC i * ∫ (x : Config 2), gauss (A i) (s i) x * tp (bG j.1) (bG j.2) x) * mM j.1 j.2
    simp only [sum_product, yYM, sum_div, ← sum_sub_distrib]; refine sum_congr rfl fun i _ => sum_congr rfl fun a _ => sum_congr rfl fun b _ => ?_
    --> i : ℕ;  x✝² : i ∈ range nY;  a : ℕ;  x✝¹ : a ∈ range mN;  b : ℕ;  x✝ : b ∈ range mN
    --> ⊢ yC i * ym i a b * mM a b = yC i * io (hh2 (A i) (s i)) (tp (bG a) (bG b)) * mM a b / zz - (yC i * ∫ (x : Config 2), gauss (A i) (s i) x * tp (bG a) (bG b) x) * mM a b
    have : ym i a b=_ := eFe (s i) ![pt (bX a),pt (bX b)] (P i) (p a b) 0
    rw [this, if_pos rfl, ← e, i2]; simp only [A]; ring
  have e4 : yMM=io MF MF/zz := by
    have (a b c d : ℕ) : mm a b c d=io (tp (bG a) (bG b)) (tp (bG c) (bG d))/zz := by
      rw [e,e]; /-> ⊢ mm a b c d = io (gauss (m2 (bA a) (bA b) 0) ![pt (bX a), pt (bX b)]) (gauss (m2 (bA c) (bA d) 0) ![pt (bX c), pt (bX d)]) / zz -/ exact eFe ![pt (bX a),pt (bX b)] ![pt (bX c),pt (bX d)] (p a b) (p c d) 2
    rw [show io MF MF=_ from O _ _ _ _ db db, yMM, ← tri _ _ fun i j => by rw [this, this, oc]; /-> i j : ℕ  ⊢ mM (i / mN) (i % mN) * (io (tp (bG (j / mN)) (bG (j % mN))) (tp (bG (i / mN)) (bG (i % mN))) / zz) * mM (j / mN) (j % mN) = mM (j / mN) (j % mN) * (io (tp (bG (j / mN)) (bG (j % mN))) (tp (bG (i / mN)) (bG (i % mN))) / zz) * mM (i / mN) (i % mN) -/ ring]
    --> ⊢ ∑ i ∈ range (mN * mN), ∑ j ∈ range (mN * mN), mM (i / mN) (i % mN) * mm (i / mN) (i % mN) (j / mN) (j % mN) * mM (j / mN) (j % mN) = (∑ i ∈ range mN ×ˢ range mN, ∑ j ∈ range mN ×ˢ range mN, mM i.1 i.2 * io (tp (bG i.1) (bG i.2)) (tp (bG j.1) (bG j.2)) * mM j.1 j.2) / zz
    simp only [sum_product, sum_div, this]; rw [← sum_range_div_mod mN mN]; refine sum_congr rfl fun _ _ => ?_; rw [← sum_range_div_mod mN mN]; ssum; /-> x✝³ : ℕ;  x✝² : x✝³ ∈ range (mN * mN);  x✝¹ : ℕ;  x✝ : x✝¹ ∈ range (mN * mN)  ⊢ mM (x✝³ / mN) (x✝³ % mN) * (io (tp (bG (x✝³ / mN)) (bG (x✝³ % mN))) (tp (bG (x✝¹ / mN)) (bG (x✝¹ % mN))) / zz) * mM (x✝¹ / mN) (x✝¹ % mN) = mM (x✝³ / mN) (x✝³ % mN) * io (tp (bG (x✝³ / mN)) (bG (x✝³ % mN))) (tp (bG (x✝¹ / mN)) (bG (x✝¹ % mN))) * mM (x✝¹ / mN) (x✝¹ % mN) / zz -/ ring
  have c := C0 hp (hG.add (tY.const_mul (-1)))
  --> c : (zz * ∫ (x : Config 2), (G x + -1 * Y x) ^ 2) + zz / tau * ∫ (x : Config 2), 1 / ‖x 0 - x 1‖ ^ 2 * (G x + -1 * Y x) ^ 2 ≤ form SC (fun x => G x + -1 * Y x) fun x => G x + -1 * Y x
  rw [bC.sq hG tY, e1 hG, e1 tY] at c
  --> c : … ≤ form SC G G + 2 * -1 * i2 W G + (-1) ^ 2 * i2 W Y
  rw [e2,e3,e4]; clear_value W Y
  --> ⊢ 2 * i2 MF G - (io W W / zz - i2 W Y) - io MF MF / zz + 2 * (io W MF / zz - i2 Y MF) ≤ form SC G G
  have r : 0≤∫ x, om x*W x*W x/zz+om x*MF x*MF x/zz-2*(om x*W x*MF x/zz)+2*(W x*G x)-2*(MF x*G x)-2*(W x*Y x)+2*(Y x*MF x)+zz*(G x+ -1*Y x)^2+zz/tau*(1/‖x 0-x 1‖^2*(G x+ -1*Y x)^2) := by
    apply integral_nonneg_of_ae; filter_upwards [ae_distinct] with x hx
    --> x : Config 2;  hx : ∀ (i j : Fin 2), i ≠ j → x i ≠ x j
    --> ⊢ 0 x ≤ om x * W x * W x / zz + om x * MF x * MF x / zz - 2 * (om x * W x * MF x / zz) + 2 * (W x * G x) - 2 * (MF x * G x) - 2 * (W x * Y x) + 2 * (Y x * MF x) + zz * (G x + -1 * Y x) ^ 2 + zz / tau * (1 / ‖x 0 - x 1‖ ^ 2 * (G x + -1 * Y x) ^ 2)
    refine (ptw (norm_sub_pos_iff.2 (hx 0 1 (by decide))) (W x-MF x) (G x-Y x)).trans_eq ?_
    --> ⊢ (1 - rexp (-tau * ‖x 0 - x 1‖ ^ 2)) * (W x - MF x) ^ 2 / zz + 2 * (W x - MF x) * (G x - Y x) + zz * (G x - Y x) ^ 2 + zz / tau * (1 / ‖x 0 - x 1‖ ^ 2 * (G x - Y x) ^ 2) = …
    simp only [om, RRe]; /-> ⊢ … = (1 - rexp (-tau * ‖x 0 - x 1‖ ^ 2)) * W x * W x / zz + (1 - rexp (-tau * ‖x 0 - x 1‖ ^ 2)) * MF x * MF x / zz - 2 * ((1 - rexp (-tau * ‖x 0 - x 1‖ ^ 2)) * W x * MF x / zz) + 2 * (W x * G x) - 2 * (MF x * G x) - 2 * (W x * Y x) + 2 * (Y x * MF x) + zz * (G x + -1 * Y x) ^ 2 + … -/ ring
  have := I (dW.slow_mul som) dW
  --> this : Integrable (fun x => om x * W x * W x) volume
  have := I (dW.slow_mul som) tM.decays₂
  --> this : Integrable (fun x => om x * W x * MF x) volume
  simp (disch := fun_prop (disch := decide)) only [integral_add, integral_sub, integral_const_mul, integral_div] at r
  --> r : 0 ≤ ((((((∫ (a : Config 2), om a * W a * W a) / zz + (∫ (a : Config 2), om a * MF a * MF a) / zz - 2 * ((∫ (a : Config 2), om a * W a * MF a) / zz) + 2 * ∫ (a : Config 2), W a * G a) - 2 * ∫ (a : Config 2), MF a * G a) - 2 * ∫ (a : Config 2), W a * Y a) + 2 * ∫ (a : Config 2), Y a * MF a) + zz * ∫ (a : Config 2), (G a + -1 * Y a) ^ 2) + zz / tau * ∫ (a : Config 2), 1 / ‖a 0 - a 1‖ ^ 2 * (G a + -1 * Y a) ^ 2
  unfold io; unfold i2 at c ⊢; /-> c : … ≤ (form SC G G + 2 * -1 * ∫ (x : Config 2), W x * G x) + (-1) ^ 2 * ∫ (x : Config 2), W x * Y x  ⊢ (2 * ∫ (x : Config 2), MF x * G x) - ((∫ (x : Config 2), om x * W x * W x) / zz - ∫ (x : Config 2), W x * Y x) - (∫ (x : Config 2), om x * MF x * MF x) / zz + 2 * ((∫ (x : Config 2), om x * W x * MF x) / zz - ∫ (x : Config 2), Y x * MF x) ≤ form SC G G -/ linarith
lemma exch (hp : 0<al2) (hl : ∀ k ∈ range nM, ql (nG+(nM+k))=mN ∧ ql (nG+(nM+nM+k))=mN) {n} {w : Fin n → ℝ} {φ} (h : IsDensityMatrix 21 w φ) :
    2*∑ i, ∑ j, √(w i*w j)*selfRepulsion (φ i*φ j) ≤ al*∑ i, w i*ki (φ i) (φ i)+xcost
      -2*∑ i, w i*∑ k ∈ range nM, (ip (qF (nG+(nM+k))) (φ i)^2-ip (qF (nG+(nM+nM+k))) (φ i)^2) := by
  obtain ⟨⟨h1,o⟩,hw,hs⟩ := h
  --> h1 : ∀ (i : Fin n), ContDiff ℝ (↑⊤) (φ i) ∧ HasCompactSupport (φ i)
  --> o : ∀ (i j : Fin n), ∫ (r : Space), φ i r * φ j r = if i = j then 1 else 0
  --> hw : ∀ (i : Fin n), 0 ≤ w i ∧ w i ≤ 1;  hs : 2 * ∑ i, w i = ↑21
  have T (i) : Test (φ i) := ⟨(h1 i).1,(h1 i).2⟩
  have t (i) := (T i).trial
  --> t : ∀ (i : Fin n), Trial (φ i)
  have o' (i j) : ip (φ i) (φ j)=if i=j then 1 else 0 := o i j
  have tt (i) := ttp (t i) (t i)
  --> tt : ∀ (i : Fin n), Trial (tp (φ i) (φ i))
  let G : F₂ := fun x => ∑ i, √(w i)*tp (φ i) (φ i) x
  have tG : Trial G := Trial.sum _ fun i _ => (tt i).const_mul _
  have S (f g : Fin n → Fn) (hf : ∀ i, Trial (f i)) (hg : ∀ i, Trial (g i)) : ∫ x, (∑ i, √(w i)*tp (f i) (g i) x)^2=∑ i, ∑ j, √(w i)*√(w j)*(ip (f i) (f j)*ip (g i) (g j)) := by
    simp only [sq]; rw [integral_sum_mul_sum _ _ _ _ fun i _ j _ => ((ttp (hf i) (hg i)).rapid.mul_slow (ttp (hf j) (hg j)).slow).integrable]; ssum; rw [itp]; /-> x✝³ : Fin n;  x✝² : x✝³ ∈ univ;  x✝¹ : Fin n;  x✝ : x✝¹ ∈ univ  ⊢ √(w x✝³) * (ip (f x✝³) (f x✝¹) * ip (g x✝³) (g x✝¹)) * √(w x✝¹) = √(w x✝³) * √(w x✝¹) * (ip (f x✝³) (f x✝¹) * ip (g x✝³) (g x✝¹)) -/ ring
  have ss (i) := mul_self_sqrt (hw i).1
  --> ss : ∀ (i : Fin n), √(w i) * √(w i) = w i
  have e0 : ∫ x, G x^2=10.5 := by rw [S φ φ t t]; simp [o', ss]; push_cast at hs; /-> hs : 2 * ∑ i, w i = 21  ⊢ ∑ x, w x = 10.5 -/ linarith
  have D (i) := (T i).differentiable
  --> D : ∀ (i : Fin n), Differentiable ℝ (φ i)
  have e1 (p) : ∫ x, gradSqOf p G x=∑ i, w i*ki (φ i) (φ i) := by
    have this (k : Fin 3) : ∫ x, pd (unitOf p k) G x^2=∑ i, w i*ip (pd (unit k) (φ i)) (pd (unit k) (φ i)) := by
      have u (i) := ((T i).pd (unit k)).trial
      --> u : ∀ (i : Fin n), Trial (pd (unit k) (φ i))
      have a := S _ _ u t; have b := S _ _ t u
      --> a : ∫ (x : Config 2), (∑ i, √(w i) * tp (pd (unit k) (φ i)) (φ i) x) ^ 2 = ∑ i, ∑ j, √(w i) * √(w j) * (ip (pd (unit k) (φ i)) (pd (unit k) (φ j)) * ip (φ i) (φ j))
      --> b : ∫ (x : Config 2), (∑ i, √(w i) * tp (φ i) (pd (unit k) (φ i)) x) ^ 2 = ∑ i, ∑ j, √(w i) * √(w j) * (ip (φ i) (φ j) * ip (pd (unit k) (φ i)) (pd (unit k) (φ j)))
      simp only [G, tp]
      --> ⊢ ∫ (x : Config 2), pd (unitOf p k) (fun x => ∑ i, √(w i) * (φ i (x 0) * φ i (x 1))) x ^ 2 = …
      simp (disch := (intros; fun_prop)) only [pd_sum]
      --> ⊢ ∫ (x : Config 2), (∑ i, pd (unitOf p k) (fun y => √(w i) * (φ i (y 0) * φ i (y 1))) x) ^ 2 = …
      simp only [pd_const_mul]
      --> ⊢ ∫ (x : Config 2), (∑ x_1, √(w x_1) * pd (unitOf p k) (fun y => φ x_1 (y 0) * φ x_1 (y 1)) x) ^ 2 = …
      simp (disch := fun_prop) only [pd_mul]
      --> ⊢ ∫ (x : Config 2), (∑ x_1, √(w x_1) * (pd (unitOf p k) (fun y => φ x_1 (y 0)) x * φ x_1 (x 1) + φ x_1 (x 0) * pd (unitOf p k) (fun y => φ x_1 (y 1)) x)) ^ 2 = …
      simp only [pd_particle _ _ _ (D _ _)]
      --> ⊢ ∫ (x : Config 2), (∑ x_1, √(w x_1) * ((if 0 = p then pd (unit k) (φ x_1) (x 0) else 0) * φ x_1 (x 1) + φ x_1 (x 0) * if 1 = p then pd (unit k) (φ x_1) (x 1) else 0)) ^ 2 = …
      fin_cases p
      --> ⊢ ∫ (x : Config 2), (∑ x_1, √(w x_1) * ((if 0 = (fun i => i) ⟨0, ⋯⟩ then pd (unit k) (φ x_1) (x 0) else 0) * φ x_1 (x 1) + φ x_1 (x 0) * if 1 = (fun i => i) ⟨0, ⋯⟩ then pd (unit k) (φ x_1) (x 1) else 0)) ^ 2 = …
      · simpa [tp, o', ss] using a
      --> ⊢ ∫ (x : Config 2), (∑ x_1, √(w x_1) * ((if 0 = (fun i => i) ⟨1, ⋯⟩ then pd (unit k) (φ x_1) (x 0) else 0) * φ x_1 (x 1) + φ x_1 (x 0) * if 1 = (fun i => i) ⟨1, ⋯⟩ then pd (unit k) (φ x_1) (x 1) else 0)) ^ 2 = …
      · simpa [tp, o', ss] using b
    unfold gradSqOf; clear_value G; rw [integral_finsetSum _ fun _ _ => by fun_prop]; simp only [this]; rw [sum_comm]; ssum
    --> x✝¹ : Fin n;  x✝ : x✝¹ ∈ univ
    --> ⊢ ∑ x, w x✝¹ * ip (pd (unit x) (φ x✝¹)) (pd (unit x) (φ x✝¹)) = w x✝¹ * ki (φ x✝¹) (φ x✝¹)
    rw [kie, integral_finsetSum _ fun _ _ => by fun_prop, mul_sum]; /-> ⊢ … = ∑ i, w x✝¹ * ∫ (a : Space), pd (unit i) (φ x✝¹) a * pd (unit i) (φ x✝¹) a -/ rfl
  have e2 : ∫ x, 1/‖x 0-x 1‖*G x^2=2*∑ i, ∑ j, √(w i*w j)*selfRepulsion (φ i*φ j) := by
    have I (i j) : Integrable fun x => 1/RR x*(tp (φ i) (φ i) x*tp (φ j) (φ j) x) := (wR.mul_rapid ((tt i).rapid.mul_slow (tt j).slow)).integrable
    have e (x) : 1/‖x 0-x 1‖*G x^2=∑ i, ∑ j, √(w i*w j)*(1/RR x*(tp (φ i) (φ i) x*tp (φ j) (φ j) x)) := by
      rw [sq, sum_mul_sum]; simp only [mul_sum, RRe, sqrt_mul (hw _).1]; ssum; /-> x✝³ : Fin n;  x✝² : x✝³ ∈ univ;  x✝¹ : Fin n;  x✝ : x✝¹ ∈ univ  ⊢ 1 / ‖x 0 - x 1‖ * (√(w x✝³) * tp (φ x✝³) (φ x✝³) x * (√(w x✝¹) * tp (φ x✝¹) (φ x✝¹) x)) = √(w x✝³) * √(w x✝¹) * (1 / ‖x 0 - x 1‖ * (tp (φ x✝³) (φ x✝³) x * tp (φ x✝¹) (φ x✝¹) x)) -/ ring
    simp only [e, mul_sum]; rw [integral_finsetSum _ fun i _ => integrable_finsetSum _ fun j _ => (I i j).const_mul _]; ssum
    --> x✝¹ : Fin n;  x✝ : x✝¹ ∈ univ
    --> ⊢ ∫ (a : Config 2), ∑ i, √(w x✝¹ * w i) * (1 / RR a * (tp (φ x✝¹) (φ x✝¹) a * tp (φ i) (φ i) a)) = ∑ i, 2 * (√(w x✝¹ * w i) * selfRepulsion (φ x✝¹ * φ i))
    rw [integral_finsetSum _ fun j _ => (I _ j).const_mul _]; ssum
    --> x✝² : x✝³ ∈ univ
    --> ⊢ ∫ (a : Config 2), √(w x✝³ * w x✝¹) * (1 / RR a * (tp (φ x✝³) (φ x✝³) a * tp (φ x✝¹) (φ x✝¹) a)) = 2 * (√(w x✝³ * w x✝¹) * selfRepulsion (φ x✝³ * φ x✝¹))
    rw [integral_const_mul, (integral_two_particles (I _ _)).1, selfRepulsion, mul_left_comm 2, mul_div_cancel₀ _ two_ne_zero]
    --> ⊢ √(w x✝³ * w x✝¹) * ∫ (y : Space) (z : Space), 1 / RR ![y, z] * (tp (φ x✝³) (φ x✝³) ![y, z] * tp (φ x✝¹) (φ x✝¹) ![y, z]) = √(w x✝³ * w x✝¹) * ∫ (r : Space) (r' : Space), (φ x✝³ * φ x✝¹) r * (φ x✝³ * φ x✝¹) r' / ‖r - r'‖
    congr 2; ext x; congr 1; ext y; simp [RRe, tp]; /-> x y : Space  ⊢ ‖x - y‖⁻¹ * (φ x✝³ x * φ x✝³ y * (φ x✝¹ x * φ x✝¹ y)) = φ x✝³ x * φ x✝¹ x * (φ x✝³ y * φ x✝¹ y) / ‖x - y‖ -/ ring
  have e3 : i2 MF G=∑ i, ∑ k ∈ range nM, √(w i)*(ip (qF (nG+(nM+k))) (φ i)^2+ip (lin mN (xC k) bG) (φ i)*ip (qF (nG+(nM+nM+k))) (φ i)) := by
    rw [bi2.comm MF _ (Trial.sum _ fun p _ => (tb p).const_mul _) tG, bi2.sum (f := MF) _ _ tt (Trial.sum _ fun p _ => (tb p).const_mul _)]
    --> ⊢ ∑ i, √(w i) * i2 (tp (φ i) (φ i)) MF = …
    refine sum_congr rfl fun i _ => ?_; rw [← mul_sum]; congr 1
    --> i : Fin n;  x✝ : i ∈ univ
    --> ⊢ i2 (tp (φ i) (φ i)) MF = ∑ i_1 ∈ range nM, (ip (qF (nG + (nM + i_1))) (φ i) ^ 2 + ip (lin mN (xC i_1) bG) (φ i) * ip (qF (nG + (nM + nM + i_1))) (φ i))
    rw [bi2.comm _ MF (tt i) (Trial.sum _ fun p _ => (tb p).const_mul _)]; unfold MF; rw [bi2.sum _ _ tb (tt i)]; simp only [i2, itp, mM, sum_mul]; rw [sum_comm]
    --> ⊢ ∑ y ∈ range nM, ∑ x ∈ range mN ×ˢ range mN, (qC (nG + (nM + y)) x.1 * qC (nG + (nM + y)) x.2 + (xC y x.1 * qC (nG + (nM + nM + y)) x.2 + qC (nG + (nM + nM + y)) x.1 * xC y x.2) / 2) * (ip (bG x.1) (φ i) * ip (bG x.2) (φ i)) = …
    refine sum_congr rfl fun k hk => ?_
    --> k : ℕ;  hk : k ∈ range nM
    --> ⊢ ∑ x ∈ range mN ×ˢ range mN, (qC (nG + (nM + k)) x.1 * qC (nG + (nM + k)) x.2 + (xC k x.1 * qC (nG + (nM + nM + k)) x.2 + qC (nG + (nM + nM + k)) x.1 * xC k x.2) / 2) * … = ip (qF (nG + (nM + k))) (φ i) ^ 2 + ip (lin mN (xC k) bG) (φ i) * ip (qF (nG + (nM + nM + k))) (φ i)
    rw [show ∀ a b c : ℝ, a^2+b*c=a*a+(b*c+c*b)/2 by intros; /-> a✝ b✝ c✝ : ℝ  ⊢ a✝ ^ 2 + b✝ * c✝ = a✝ * a✝ + (b✝ * c✝ + c✝ * b✝) / 2 -/ ring]
    --> ⊢ … = ip (qF (nG + (nM + k))) (φ i) * ip (qF (nG + (nM + k))) (φ i) + (… + ip (qF (nG + (nM + nM + k))) (φ i) * ip (lin mN (xC k) bG) (φ i)) / 2
    simp only [qF, hl k hk, bip.l bt (t i), sum_mul_sum, sum_product, ← sum_add_distrib, sum_div]; ssum; /-> x✝² : x✝³ ∈ range mN;  x✝ : x✝¹ ∈ range mN  ⊢ (long) -/ ring
  have e4 : ∑ i, w i*∑ k ∈ range nM, (ip (qF (nG+(nM+k))) (φ i)^2-ip (qF (nG+(nM+nM+k))) (φ i)^2) ≤ i2 MF G+(∑ i, ∑ k ∈ range nM, ip (lin mN (xC k) bG) (φ i)^2)/4 := by
    simp only [e3, mul_sum, sum_div, ← sum_add_distrib]; refine sum_le_sum fun i _ => sum_le_sum fun k _ => ?_
    --> i : Fin n;  x✝¹ : i ∈ univ;  k : ℕ;  x✝ : k ∈ range nM
    --> ⊢ w i * … ≤ √(w i) * (ip (qF (nG + (nM + k))) (φ i) ^ 2 + ip (lin mN (xC k) bG) (φ i) * ip (qF (nG + (nM + nM + k))) (φ i)) + ip (lin mN (xC k) bG) (φ i) ^ 2 / 4
    have (g a b c : ℝ) (h : 0≤g) (h1 : g≤1) : g*g*(a^2-c^2) ≤ g*(a^2+b*c)+b^2/4 := by
      linarith [sq_nonneg (g*c+b/2), mul_nonneg (mul_nonneg h (sub_nonneg.2 h1)) (sq_nonneg a)]
    nth_rw 1 [← ss i]; /-> ⊢ √(w i) * √(w i) * … ≤ … -/ exact this _ _ _ _ (sqrt_nonneg _) (sqrt_le_one.2 (hw i).2)
  have e5 : ∑ i, ∑ k ∈ range nM, ip (lin mN (xC k) bG) (φ i)^2 ≤ ∑ k ∈ range nM, xN k := by
    rw [sum_comm]; refine sum_le_sum fun k _ => ?_
    --> k : ℕ;  x✝ : k ∈ range nM  ⊢ ∑ x, ip (lin mN (xC k) bG) (φ x) ^ 2 ≤ xN k
    simp only [xN, ← bSe, ← bip.lr bt bt, ipc (lin _ _ _) (φ _)]
    --> ⊢ ∑ x, ip (φ x) (lin mN (xC k) bG) ^ 2 ≤ ip (lin mN (xC k) bG) (lin mN (xC k) bG)
    simpa only [sq, ip] using QM.bessel univ (fun i _ => (t i).memLp) (fun i _ j _ => o i j) (tlin (n := mN) (c := xC k) bt).memLp
  have b := bazley hp tG
  --> b : 2 * i2 MF G - yYY - yMM + 2 * yYM ≤ form SC G G
  rw [Ce tG, e1, e1, e2, e0] at b
  --> b : 2 * i2 MF G - yYY - yMM + 2 * yYM ≤ al / 2 * (∑ i, w i * ki (φ i) (φ i) + ∑ i, w i * ki (φ i) (φ i)) + u0 * 10.5 - 2 * ∑ i, ∑ j, √(w i * w j) * selfRepulsion (φ i * φ j)
  unfold xcost; /-> ⊢ … ≤ al * ∑ i, w i * ki (φ i) (φ i) + (10.5 * u0 + yYY + yMM - 2 * yYM + (∑ k ∈ range nM, xN k) / 2) - … -/ linarith
end MU
end
end

-- Module Low
def Low.Facts : Prop :=
  (∀ «k» : ℕ, «k» < Numerics.«nM» → (((Numerics.«ql» (Numerics.«nG» + (Numerics.«nM» + «k»))) = Numerics.«mN») ∧ ((Numerics.«ql» (Numerics.«nG» + ((Numerics.«nM» + Numerics.«nM») + «k»))) = Numerics.«mN»))) ∧
  True
section
noncomputable section
namespace MU
open QM Finset Numerics Real Filter Topology
lemma lowerOK (ht : Two.Facts) (hx : Bx.Facts) (ho : One.Facts) (hl : Low.Facts) {n} {w : Fin n → ℝ} {φ} (h : IsDensityMatrix 21 w φ) : Numerics.lower ≤ muller nuclei w φ := by
  have X := exch ht.1 (fun k hk => hl.1 k (mem_range.1 hk)) h
  --> X : 2 * ∑ i, ∑ j, √(w i * w j) * selfRepulsion (φ i * φ j) ≤ al * ∑ i, w i * ki (φ i) (φ i) + xcost - 2 * ∑ i, w i * ∑ k ∈ range nM, (ip (qF (nG + (nM + k))) (φ i) ^ 2 - ip (qF (nG + (nM + nM + k))) (φ i) ^ 2)
  obtain ⟨⟨h1,o⟩,hw,hs⟩ := h
  --> h1 : ∀ (i : Fin n), ContDiff ℝ (↑⊤) (φ i) ∧ HasCompactSupport (φ i)
  --> o : ∀ (i j : Fin n), ∫ (r : Space), φ i r * φ j r = if i = j then 1 else 0
  --> hw : ∀ (i : Fin n), 0 ≤ w i ∧ w i ≤ 1;  hs : 2 * ∑ i, w i = ↑21
  have t (i) : Trial (φ i) := Test.trial ⟨(h1 i).1,(h1 i).2⟩
  have H := hart (f := fun x => 2*∑ i, w i*φ i x^2) (by fun_prop)
  --> H : ((eConst + ip UU fun x => 2 * ∑ i, w i * φ i x ^ 2) - ip De fun x => 2 * ∑ i, w i * φ i x ^ 2) ≤ electrostatic nuclei fun x => 2 * ∑ i, w i * φ i x ^ 2
  have e {V : Fn} (hV : Weight V) : ip V (fun x => 2*∑ i, w i*φ i x^2)=2*∑ i, w i*po V (φ i) (φ i) := by
    simp only [ip, po, mul_sum, ← integral_const_mul]; rw [← integral_finsetSum _ fun _ _ => by fun_prop]; congr 1; ext x; ssum; /-> x : Space;  x✝¹ : Fin n;  x✝ : x✝¹ ∈ univ  ⊢ V x * (2 * (w x✝¹ * φ x✝¹ x ^ 2)) = 2 * (w x✝¹ * (V x * (φ x✝¹ x * φ x✝¹ x))) -/ ring
  rw [e tU.weight, e wDe] at H
  --> H : eConst + 2 * ∑ i, w i * po UU (φ i) (φ i) - 2 * ∑ i, w i * po De (φ i) (φ i) ≤ …
  have s (y : ℕ → ℝ) : ∑ l ∈ range nQ, sg l*y l=∑ k ∈ range nM, y (nG+k)+∑ k ∈ range nM, (y (nG+(nM+k))-y (nG+(nM+nM+k))) := by
    have a := ho.1.2; have b : nP=nG+(nM+nM) := rfl
    --> a : nP + nM ≤ nQ
    rw [← sum_subset (range_mono (show nG+(nM+nM+nM)≤nQ by omega)) fun l _ h => by rw [mem_range] at h; unfold sg; /-> l : ℕ;  x✝ : l ∈ range nQ;  h : ¬l < nG + (nM + nM + nM)  ⊢ (if l < nG then 0 else if l < nP then 1 else if l < nP + nM then -1 else 0) * y l = 0 -/ split_ifs <;> first | omega | simp]
    --> ⊢ ∑ x ∈ range (nG + (nM + nM + nM)), sg x * y x = …
    rw [sum_range_add, sum_eq_zero fun l h => by simp [sg, mem_range.1 h], zero_add]
    --> ⊢ ∑ x ∈ range (nM + nM + nM), sg (nG + x) * y (nG + x) = …
    simp only [sum_range_add, ← sum_add_distrib]; refine sum_congr rfl fun k hk => ?_
    --> k : ℕ;  hk : k ∈ range nM
    --> ⊢ sg (nG + k) * y (nG + k) + sg (nG + (nM + k)) * y (nG + (nM + k)) + sg (nG + (nM + nM + k)) * y (nG + (nM + nM + k)) = y (nG + k) + …
    have := mem_range.1 hk
    --> this : k < nM
    simp (disch := omega) only [sg, if_pos, if_neg]; /-> ⊢ 1 * y (nG + k) + 1 * y (nG + (nM + k)) + -1 * y (nG + (nM + nM + k)) = … -/ ring
  have O := sum_le_sum (s := univ) fun i _ => mul_le_mul_of_nonneg_left (oneb hx ho (t i)) (hw i).1
  --> O : ∑ i, w i * (mu * ip (φ i) (φ i)) ≤ ∑ i, w i * (hth * ki (φ i) (φ i) + po UU (φ i) (φ i) - po De (φ i) (φ i) + ∑ l ∈ range nQ, sg l * ip (qF l) (φ i) ^ 2)
  have o' (i) : ip (φ i) (φ i)=1 := (o i i).trans (if_pos rfl)
  simp only [s, o', mul_one, mul_add, mul_sub, sum_add_distrib, sum_sub_distrib (s := univ), ← sum_mul] at O
  --> O : (∑ i, w i) * mu ≤ ∑ x, w x * (hth * ki (φ x) (φ x)) + ∑ x, w x * po UU (φ x) (φ x) - ∑ x, w x * po De (φ x) (φ x) + (∑ x, w x * ∑ k ∈ range nM, ip (qF (nG + k)) (φ x) ^ 2 + ∑ x, w x * ∑ k ∈ range nM, (ip (qF (nG + (nM + k))) (φ x) ^ 2 - ip (qF (nG + (nM + nM + k))) (φ x) ^ 2))
  have B : ∑ i, w i*∑ k ∈ range nM, ip (qF (nG+k)) (φ i)^2 ≤ ∑ k ∈ range nM, qS (nG+k) (nG+k) := by
    simp only [mul_sum]; rw [sum_comm]; refine sum_le_sum fun k _ => (sum_le_sum fun i _ => mul_le_of_le_one_left (sq_nonneg _) (hw i).2).trans ?_
    --> k : ℕ;  x✝ : k ∈ range nM  ⊢ ∑ i, ip (qF (nG + k)) (φ i) ^ 2 ≤ qS (nG + k) (nG + k)
    simp only [← qSe, ipc (qF _) (φ _)]
    --> ⊢ ∑ x, ip (φ x) (qF (nG + k)) ^ 2 ≤ ip (qF (nG + k)) (qF (nG + k))
    simpa only [sq, ip] using QM.bessel univ (fun i _ => (t i).memLp) (fun i _ j _ => o i j) (qt (nG+k)).memLp
  rw [show ∑ i, w i=10.5 by push_cast at hs; linarith] at O
  --> O : 10.5 * mu ≤ …
  simp only [mul_left_comm _ hth, ← mul_sum] at O; rw [hth] at O
  --> O : 10.5 * mu ≤ (1 - al) / 2 * ∑ i, w i * ki (φ i) (φ i) + ∑ x, w x * po UU (φ x) (φ x) - ∑ x, w x * po De (φ x) (φ x) + …
  unfold muller hartree Numerics.lower; simp only [gre, ← mul_div_assoc, ← sum_div]; /-> ⊢ eConst + 21 * mu - xcost - 2 * ∑ k ∈ range nM, qS (nG + k) (nG + k) ≤ ((2 * ∑ i, w i * ki (φ i) (φ i)) / 2 + electrostatic nuclei fun r => 2 * ∑ i, w i * φ i r ^ 2) - 2 * ∑ i, ∑ j, √(w i * w j) * selfRepulsion (φ i * φ j) -/ linarith
end MU
end
end

-- Module Up
def Up.Facts : Prop :=
  ((0 : ℝ) < Numerics.«vws») ∧
  (∀ «i» : ℕ, «i» < Numerics.«vN» → (((0 : ℝ) ≤ (Numerics.«vw» «i»)) ∧ ((Numerics.«vw» «i») ≤ (1 : ℝ)))) ∧
  (∀ «i» : ℕ, «i» < Numerics.«vN» → ((0 : ℝ) < (∑ «b» ∈ Finset.range Numerics.«vN», ((Numerics.«vU» «i» (1 : ℕ) «b») * (Numerics.«vU» «i» (2 : ℕ) «b»))))) ∧
  True
section
noncomputable section
namespace MU
open QM Finset Numerics Real Filter Topology
def vG (i : ℕ) : Fn := gs (vA i) (pt (vX i))
lemma vpos (i) : 0<vA i := exp_pos _
lemma vpos2 (i j) : 0<vE i j := add_pos (vpos i) (vpos j)
@[fun_prop] lemma vt (i) : Trial (vG i) := tgs (vpos i)
lemma vmul (i j x) : vG i x*vG j x = vK i j*gs (vE i j) (pt (vP i j)) x := gmul (vpos i) (vpos j) _ _ _
lemma vSe (i j) : ip (vG i) (vG j) = vS i j := by rw [vG, vG, ipS (vpos i) (vpos j), ptd]; /-> ⊢ gS (vA i) (vA j) (sq3 (vX i 0 - vX j 0) (vX i 1 - vX j 1) (vX i 2 - vX j 2)) = vS i j -/ rfl
lemma vLe (i j) : ip (lg (vA i) (pt (vX i))) (vG j) = vL i j := by rw [vG, ipL (vpos i) (vpos j), ptd]; /-> ⊢ gL (vA i * vA j / (vA i + vA j)) (sq3 (vX i 0 - vX j 0) (vX i 1 - vX j 1) (vX i 2 - vX j 2)) * gS (vA i) (vA j) (sq3 (vX i 0 - vX j 0) (vX i 1 - vX j 1) (vX i 2 - vX j 2)) = vL i j -/ rfl
lemma vPe (V i j) : po V (vG i) (vG j) = vK i j*ip V (gs (vE i j) (pt (vP i j))) := by
  simp only [po, ip, vmul, mul_left_comm _ (vK i j), integral_const_mul]
lemma vVe (i j) : po Vn (vG i) (vG j) = vV i j := by
  rw [vPe, ipVn (tgs (vpos2 i j))]; simp only [ipV (vpos2 i j), ptd]; /-> ⊢ vK i j * ∑ x ∈ range 6, nZ x * gV (vE i j) (sq3 (vP i j 0 - nX x 0) (vP i j 1 - nX x 1) (vP i j 2 - nX x 2)) = vV i j -/ rfl
def nrm (f : Fn) : Fn := fun x => 1/√(ip f f)*f x
def GS (v : ℕ → Fn) (i : ℕ) : Fn := nrm fun x => v i x + -1*∑ j : Fin i, ip (GS v j) (v i)*GS v j x
def GR (v : ℕ → Fn) (i : ℕ) : Fn := fun x => v i x + -1*lin i (fun j => ip (GS v j) (v i)) (GS v) x
lemma GSe (v i) : GS v i = nrm (GR v i) := by rw [GS]; unfold GR lin; /-> ⊢ (nrm fun x => v i x + -1 * ∑ j, ip (GS v ↑j) (v i) * GS v (↑j) x) = nrm fun x => v i x + -1 * ∑ i_1 ∈ range i, (fun j => ip (GS v j) (v i)) i_1 * GS v i_1 x -/ simp only [Finset.sum_range]
lemma GSt {v : ℕ → Fn} (h : ∀ i, Trial (v i)) (i) : Trial (GS v i) := by
  induction i using Nat.strong_induction_on with | _ i ih =>
  --> ih : ∀ m < i, Trial (GS v m)
  rw [GS]; /-> ⊢ Trial (nrm fun x => v i x + -1 * ∑ j, ip (GS v ↑j) (v i) * GS v (↑j) x) -/ exact ((h i).add ((Trial.sum _ fun (j : Fin i) _ => (ih j j.2).const_mul _).const_mul _)).const_mul _
lemma GSo {v : ℕ → Fn} (h : ∀ i, Trial (v i)) (n) (p : ∀ i<n, 0 < ip (GR v i) (GR v i)) :
    ∀ i<n, ∀ j<n, ip (GS v i) (GS v j) = if i=j then 1 else 0 := by
  induction n with
  --> p : ∀ i < 0, 0 < ip (GR v i) (GR v i)
  --> ⊢ ∀ i < 0, ∀ j < 0, ip (GS v i) (GS v j) = if i = j then 1 else 0
  | zero => simp
  | succ n ih =>
    --> ih : (∀ i < n, 0 < ip (GR v i) (GR v i)) → ∀ i < n, ∀ j < n, ip (GS v i) (GS v j) = if i = j then 1 else 0
    --> p : ∀ i < n + 1, 0 < ip (GR v i) (GR v i)
    --> ⊢ ∀ i < n + 1, ∀ j < n + 1, ip (GS v i) (GS v j) = if i = j then 1 else 0
    have ih := ih fun i hi => p i (by omega)
    --> ih : ∀ i < n, ∀ j < n, ip (GS v i) (GS v j) = if i = j then 1 else 0
    have a (j) (hj : j<n) : ip (GS v n) (GS v j)=0 := by
      rw [GSe v n]; unfold nrm; rw [bip.mul]; apply mul_eq_zero_of_right; unfold GR
      --> ⊢ ip (fun x => v n x + -1 * lin n (fun j => ip (GS v j) (v n)) (GS v) x) (GS v j) = 0
      rw [bip.add _ _ _ (h n) ((tlin (GSt h)).const_mul _) (GSt h j), bip.mul, bip.l (GSt h) (GSt h j), sum_congr rfl fun i hi => by rw [ih i (mem_range.1 hi) j hj]]
      --> ⊢ (ip (v n) (GS v j) + -1 * ∑ i ∈ range n, ip (GS v i) (v n) * if i = j then 1 else 0) = 0
      simp [hj, ipc (v n)]
    intro i hi j hj
    --> i : ℕ;  hi : i < n + 1;  j : ℕ;  hj : j < n + 1
    rcases Nat.lt_succ_iff_lt_or_eq.1 hi with hi|hi <;> rcases Nat.lt_succ_iff_lt_or_eq.1 hj with hj|hj
    --> hi : i < n;  hj : j < n
    · exact ih i hi j hj
    --> hi : i < n;  hj : j = n
    · rw [hj, ipc, a i hi, if_neg hi.ne]
    --> hi : i = n;  hj : j < n
    · rw [hi, a j hj, if_neg hj.ne']
    --> hi : i = n;  hj : j = n
    · have q := p n (by omega)
      --> q : 0 < ip (GR v n) (GR v n)
      rw [hi, hj, if_pos rfl, GSe]; unfold nrm; rw [bip.mul, ipc _ (fun x => _*_), bip.mul]
      --> ⊢ 1 / √(ip (GR v n) (GR v n)) * (1 / √(ip (GR v n) (GR v n)) * ip (GR v n) (GR v n)) = 1
      have := sqrt_pos.2 q; field_simp; /-> this : 0 < √(ip (GR v n) (GR v n))  ⊢ ip (GR v n) (GR v n) = √(ip (GR v n) (GR v n)) ^ 2 -/ exact (sq_sqrt q.le).symm
lemma cvs {F : ℕ → Fn} {f} {c : ℕ → ℝ} {d} (h : Converges F f) (t : Tendsto c atTop (𝓝 d)) : Converges (fun n x => c n*F n x) fun x => d*f x := by
  refine ⟨fun n => (h.measurable n).const_mul _, fun k => ?_, h.tendsto.mono fun x hx => t.mul hx⟩
  obtain ⟨C,hC⟩ := h.decay k; obtain ⟨D,hD⟩ := t.abs.bddAbove_range
  refine ⟨D*C, fun n x => ?_⟩
  rw [abs_mul, mul_left_comm]; exact mul_le_mul (hD ⟨n,rfl⟩) (hC n x) (by positivity) ((abs_nonneg _).trans (hD ⟨n,rfl⟩))
lemma aps {F : ℕ → Fn} {f} {c : ℕ → ℝ} {d} (h : Approximates F f) (t : Tendsto c atTop (𝓝 d)) : Approximates (fun n x => c n*F n x) fun x => d*f x :=
  ⟨fun n => (h.test n).const_mul _, h.trial.const_mul _, cvs h.value t, fun v => (cvs (h.slope v) t).congr (fun _ _ => pd_const_mul _) (.of_forall fun _ => pd_const_mul _)⟩
lemma apn {F : ℕ → Fn} {f} (h : Approximates F f) (p : 0 < ip f f) : Approximates (fun n => nrm (F n)) (nrm f) :=
  aps h (tendsto_const_nhds.div (h.value.mul h.value).integral.sqrt (sqrt_pos.2 p).ne')
lemma cvco {F : ℕ → Fn} {f} (h : Converges F f) (hf : Rapid f) : Tendsto (fun n => co (F n) (F n)) atTop (𝓝 (co f f)) := …  -- left out, as it's proved elsewhere
def ES : Set ℝ := {E | ∃ (n : ℕ) (w : Fin n → ℝ) (φ : Fin n → Fn), IsDensityMatrix 21 w φ ∧ E = muller nuclei w φ}
lemma admitGS (bd : BddBelow ES) {v : ℕ → Fn} (h : ∀ i, Trial (v i)) (n) (p : ∀ i<n, 0 < ip (GR v i) (GR v i))
    (w : Fin n → ℝ) (hw : ∀ i, 0≤w i ∧ w i≤1) (hs : 2*∑ i, w i=(21:ℕ)) : ES.Nonempty ∧ quantity ≤ muller nuclei w fun i => GS v i := by
  choose V hV using fun i => (h i).exists_approximates
  --> V : ℕ → ℕ → Space → ℝ;  hV : ∀ (i : ℕ), Approximates (V i) (v i)
  have a (i) : i<n → Approximates (fun m => GR (V · m) i) (GR v i) := by
    induction i using Nat.strong_induction_on with | _ i ih =>
    --> ih : ∀ m < i, m < n → Approximates (fun m_1 => GR (fun x => V x m_1) m) (GR v m)
    intro hi
    --> hi : i < n
    refine (hV i).add (Approximates.const_mul ?_ _)
    --> ⊢ Approximates (fun m => lin i (fun j => ip (GS (fun x => V x m) j) ((fun x => V x m) i)) (GS fun x => V x m)) (lin i (fun j => ip (GS v j) (v i)) (GS v))
    have := Approximates.sum (range i) (fun _ => 1) fun j hj =>
      have l := mem_range.1 hj
      have b := apn (ih j l (l.trans hi)) (p j (l.trans hi))
      aps b (b.value.mul (hV i).value).integral
    --> this : Approximates (fun n x => ∑ a ∈ range i, 1 * ((∫ (x : Space), nrm (GR (fun x => V x n) a) x * V i n x) * nrm (GR (fun x => V x n) a) x)) fun x => ∑ a ∈ range i, 1 * ((∫ (x : Space), nrm (GR v a) x * v i x) * nrm (GR v a) x)
    simp only [one_mul, ← GSe] at this; /-> this : Approximates (fun n x => ∑ x_1 ∈ range i, (∫ (x : Space), GS (fun x => V x n) x_1 x * V i n x) * GS (fun x => V x n) x_1 x) fun x => ∑ x_1 ∈ range i, (∫ (x : Space), GS v x_1 x * v i x) * GS v x_1 x -/ exact this
  have b (i : Fin n) : Approximates (fun m => GS (V · m) i) (GS v i) := by simpa only [GSe] using apn (a i i.2) (p i i.2)
  have ev : ∀ᶠ m in atTop, muller nuclei w (fun i => GS (V · m) i) ∈ ES := by
    filter_upwards [eventually_all.2 fun i : Fin n => ((a i i.2).value.mul (a i i.2).value).integral.eventually (lt_mem_nhds (p i i.2))] with m hm
    --> m : ℕ;  hm : ∀ (i : Fin n), 0 < ∫ (x : Space), GR (fun x => V x m) (↑i) x * GR (fun x => V x m) (↑i) x
    refine ⟨n,w,_,⟨⟨fun i => ⟨((b i).test m).1,((b i).test m).2⟩, fun i j => ?_⟩,hw,hs⟩,rfl⟩
    --> i j : Fin n
    --> ⊢ ∫ (r : Space), GS (fun x => V x m) (↑i) r * GS (fun x => V x m) (↑j) r = if i = j then 1 else 0
    simpa only [Fin.val_inj, ip] using GSo (fun i => ((hV i).test m).trial) n (fun i hi => hm ⟨i,hi⟩) i i.2 j j.2
  refine ⟨⟨_,ev.exists.choose_spec⟩, ge_of_tendsto ?_ (ev.mono fun m hm => csInf_le bd hm)⟩
  --> ⊢ Tendsto (fun m => muller nuclei w fun i => GS (fun x => V x m) ↑i) atTop (𝓝 (muller nuclei w fun i => GS v ↑i))
  have r := (Converges.sum univ fun i _ => (b i).value.sq.const_mul (w i)).const_mul 2
  --> r : Converges (fun n_1 x => 2 * ∑ a, w a * GS (fun x => V x n_1) (↑a) x ^ 2) fun x => 2 * ∑ a, w a * GS v (↑a) x ^ 2
  have t := GSt h
  --> t : ∀ (i : ℕ), Trial (GS v i)
  simp only [muller, hartree, elec, gre]
  refine (((tendsto_finset_sum _ fun i _ => ((apK (b i)).div_const 2).const_mul _).const_mul 2).add
    ((((cvco r (by fun_prop)).div_const 2).const_add _).sub (r.integral_mul wVn))).sub
    ((tendsto_finset_sum _ fun i _ => tendsto_finset_sum _ fun j _ => ((cvco ((b i).value.mul (b j).value) (by fun_prop)).div_const 2).const_mul _).const_mul 2)
def vv (i : ℕ) : Fn := lin vN (vC0 i) vG
lemma vvt (i) : Trial (vv i) := tlin vt
lemma vOe (i j) : ip (vv i) (vv j) = vO i j := by simp only [vv, bip.lr vt vt, vSe, vO, vSC]
lemma vIde (i) (hi : i<vN) (x) : ∑ a ∈ range vN, vId i a*vv a x = vv i x := by simp [vId, hi]
lemma vGR0 (i) (hi : i<vN) : GR vv i = lin vN (vU i 1) vv ∧ ip (GR vv i) (GR vv i) = ∑ b ∈ range vN, vU i 1 b*vU i 2 b ∧ GS vv i = lin vN (vU i 3) vv := by
  induction i using Nat.strong_induction_on with | _ i ih =>
  --> ih : ∀ m < i, m < vN → GR vv m = lin vN (vU m 1) vv ∧ ip (GR vv m) (GR vv m) = ∑ b ∈ range vN, vU m 1 b * vU m 2 b ∧ GS vv m = lin vN (vU m 3) vv
  have t1 (a) : vU i 1 a = vId i a-∑ j ∈ range i, vU i 0 j*vU j 3 a := by rw [vU]; /-> ⊢ (if 1 = 0 then if a < i then ∑ b ∈ range vN, vU a 3 b * vO b i else 0 else if 1 = 1 then vId i a - ∑ j ∈ range i, vU i (1 - 1) j * vU j 3 a else if 1 = 2 then ∑ b ∈ range vN, vU i (1 - 1) b * vO a b else 1 / √(∑ b ∈ range vN, vU i (1 - 2) b * vU i (1 - 1) b) * vU i (1 - 2) a) = … -/ simp
  have t2 (a) : vU i 2 a = ∑ b ∈ range vN, vU i 1 b*vO a b := by rw [vU]; /-> ⊢ (if 2 = 0 then if a < i then ∑ b ∈ range vN, vU a 3 b * vO b i else 0 else if 2 = 1 then vId i a - ∑ j ∈ range i, vU i (2 - 1) j * vU j 3 a else if 2 = 2 then ∑ b ∈ range vN, vU i (2 - 1) b * vO a b else 1 / √(∑ b ∈ range vN, vU i (2 - 2) b * vU i (2 - 1) b) * vU i (2 - 2) a) = ∑ b ∈ range vN, vU i 1 b * vO a b -/ simp
  have t3 (a) : vU i 3 a = 1/√(∑ b ∈ range vN, vU i 1 b*vU i 2 b)*vU i 1 a := by rw [vU]; /-> ⊢ (if 3 = 0 then if a < i then ∑ b ∈ range vN, vU a 3 b * vO b i else 0 else if 3 = 1 then vId i a - ∑ j ∈ range i, vU i (3 - 1) j * vU j 3 a else if 3 = 2 then ∑ b ∈ range vN, vU i (3 - 1) b * vO a b else 1 / √(∑ b ∈ range vN, vU i (3 - 2) b * vU i (3 - 1) b) * vU i (3 - 2) a) = … -/ simp
  have a : GR vv i = lin vN (vU i 1) vv := by
    ext x; simp only [GR, lin, t1, sub_mul, sum_sub_distrib, sum_mul, neg_one_mul, ← sub_eq_add_neg]
    --> x : Space
    --> ⊢ vv i x - ∑ x_1 ∈ range i, ip (GS vv x_1) (vv i) * GS vv x_1 x = ∑ x_1 ∈ range vN, vId i x_1 * vv x_1 x - ∑ x_1 ∈ range vN, ∑ i_1 ∈ range i, vU i 0 i_1 * vU i_1 3 x_1 * vv x_1 x
    rw [vIde i hi]; congr 1; rw [sum_comm]; refine sum_congr rfl fun j hj => ?_
    --> j : ℕ;  hj : j ∈ range i
    --> ⊢ ip (GS vv j) (vv i) * GS vv j x = ∑ x_1 ∈ range vN, vU i 0 j * vU j 3 x_1 * vv x_1 x
    have l := mem_range.1 hj
    --> l : j < i
    simp only [mul_assoc, ← mul_sum]; rw [(ih j l (l.trans hi)).2.2, bip.l vvt (vvt i), vU.eq_1 i 0]; /-> ⊢ (∑ i_1 ∈ range vN, vU j 3 i_1 * ip (vv i_1) (vv i)) * lin vN (vU j 3) vv x = (if 0 = 0 then if j < i then ∑ b ∈ range vN, vU j 3 b * vO b i else 0 else if 0 = 1 then vId i j - ∑ j_1 ∈ range i, vU i (0 - 1) j_1 * vU j_1 3 j else if 0 = 2 then ∑ b ∈ range vN, vU i (0 - 1) b * vO j b else 1 / √(∑ b ∈ range vN, vU i (0 - 2) b * vU i (0 - 1) b) * vU i (0 - 2) j) * ∑ i ∈ range vN, vU j 3 i * vv i x -/ simp [l, vOe, lin]
  have b : ip (GR vv i) (GR vv i) = ∑ b ∈ range vN, vU i 1 b*vU i 2 b := by simp only [a, bip.lr vvt vvt, vOe, t2]
  refine ⟨a,b,?_⟩; ext x; rw [GSe, nrm, b, a]; /-> x : Space  ⊢ 1 / √(∑ b ∈ range vN, vU i 1 b * vU i 2 b) * lin vN (vU i 1) vv x = lin vN (vU i 3) vv x -/ simp only [lin, t3, mul_sum, mul_assoc]
lemma vGR (i : Fin vN) : GS vv i = lin vN (vT i 3) vG := by
  rw [(vGR0 i i.2).2.2]; ext x; simp only [lin, vv, vT, mul_sum, sum_mul, mul_assoc]; /-> x : Space  ⊢ ∑ i_1 ∈ range vN, ∑ i_2 ∈ range vN, vU (↑i) 3 i_1 * (vC0 i_1 i_2 * vG i_2 x) = ∑ i_1 ∈ range vN, ∑ x_1 ∈ range vN, vU (↑i) 3 x_1 * (vC0 x_1 i_1 * vG i_1 x) -/ exact sum_comm
lemma vIe (a b c d) : co (fun x => vG a x*vG b x) (fun x => vG c x*vG d x) = vI a b c d := by
  simp only [vmul]; rw [bco.mul, bco.comm _ _ (tgs (vpos2 _ _)) ((tgs (vpos2 _ _)).const_mul _), bco.mul, coG (vpos2 _ _) (vpos2 _ _), ptd]; /-> ⊢ vK a b * (vK c d * gC (vE c d) (vE a b) (sq3 (vP c d 0 - vP a b 0) (vP c d 1 - vP a b 1) (vP c d 2 - vP a b 2))) = vI a b c d -/ rfl
def S4 (F : ℕ → ℕ → ℕ → ℕ → ℝ) := ∑ a ∈ range vN, ∑ b ∈ range vN, ∑ c ∈ range vN, ∑ d ∈ range vN, F a b c d
lemma co4 (M : ℕ → ℕ → ℝ) (f : Fn) (h : ∀ x, f x=∑ a ∈ range vN, ∑ b ∈ range vN, M a b*(vG a x*vG b x)) :
    co f f = S4 fun a b c d => M a b*M c d*vI a b c d := by
  have := repulsion_sum_sum (ρ := fun p x => vG p.1 x*vG p.2 x) (σ := fun p x => vG p.1 x*vG p.2 x) (range vN ×ˢ range vN) (range vN ×ˢ range vN) (fun p => M p.1 p.2) (fun p => M p.1 p.2) (fun _ _ => by fun_prop) (fun _ _ => by fun_prop)
  --> this : ∫ (x : Space) (y : Space), ((∑ i ∈ range vN ×ˢ range vN, M i.1 i.2 * (vG i.1 x * vG i.2 x)) * ∑ j ∈ range vN ×ˢ range vN, M j.1 j.2 * (vG j.1 y * vG j.2 y)) / ‖x - y‖ = ∑ i ∈ range vN ×ˢ range vN, M i.1 i.2 * ∑ j ∈ range vN ×ˢ range vN, M j.1 j.2 * ∫ (x : Space) (y : Space), vG i.1 x * vG i.2 x * (vG j.1 y * vG j.2 y) / ‖x - y‖
  simp only [sum_product, ← h] at this
  --> this : ∫ (x : Space) (y : Space), f x * f y / ‖x - y‖ = ∑ x ∈ range vN, ∑ x_1 ∈ range vN, M x x_1 * ∑ x_2 ∈ range vN, ∑ x_3 ∈ range vN, M x_2 x_3 * ∫ (x_4 : Space) (y : Space), vG x x_4 * vG x_1 x_4 * (vG x_2 y * vG x_3 y) / ‖x_4 - y‖
  rw [co, this]; /-> ⊢ ∑ x ∈ range vN, ∑ x_1 ∈ range vN, M x x_1 * ∑ x_2 ∈ range vN, ∑ x_3 ∈ range vN, M x_2 x_3 * ∫ (x_4 : Space) (y : Space), vG x x_4 * vG x_1 x_4 * (vG x_2 y * vG x_3 y) / ‖x_4 - y‖ = … -/ simp only [S4, mul_sum, ← vIe, co, mul_assoc]
lemma scm {n} (s : Finset ℕ) (F : Fin n → ℕ → ℝ) : ∑ i, ∑ a ∈ s, F i a = ∑ a ∈ s, ∑ i, F i a := sum_comm
lemma vtr (F : ℕ → ℕ → ℝ) : ∑ i : Fin vN, vw i*∑ a ∈ range vN, vT i 3 a*∑ b ∈ range vN, vT i 3 b*F a b = ∑ a ∈ range vN, ∑ b ∈ range vN, vg a b*F a b := by
  simp only [mul_sum, scm]; ssum; rw [vg, Finset.sum_range, sum_mul]; ssum; /-> x✝⁵ : ℕ;  x✝⁴ : x✝⁵ ∈ range vN;  x✝³ : ℕ;  x✝² : x✝³ ∈ range vN;  x✝¹ : Fin vN;  x✝ : x✝¹ ∈ univ  ⊢ vw ↑x✝¹ * (vT (↑x✝¹) 3 x✝⁵ * (vT (↑x✝¹) 3 x✝³ * F x✝⁵ x✝³)) = vw ↑x✝¹ * (vT (↑x✝¹) 3 x✝⁵ * vT (↑x✝¹) 3 x✝³) * F x✝⁵ x✝³ -/ ring
lemma vsym : ∑ a ∈ range vN, ∑ c ∈ range (a+1), wt a c*vH a c = 4*S4 (fun a b c d => vg a b*vg c d*vI a b c d)-2*S4 fun a b c d => vr a c*vr b d*vI a b c d := by
  have g (a b) : vg a b=vg b a := by simp only [vg, mul_comm]
  have r (a b) : vr a b=vr b a := by simp only [vr, mul_comm]
  have i1 (a b c d) : vI a b c d=vI a b d c := by simp only [← vIe, mul_comm]
  have i2 (a b c d) : vI a b c d=vI c d a b := by simp only [← vIe]; /-> ⊢ (co (fun x => vG a x * vG b x) fun x => vG c x * vG d x) = co (fun x => vG c x * vG d x) fun x => vG a x * vG b x -/ exact bco.comm _ _ (by fun_prop) (by fun_prop)
  have f1 (a b c d) : vF a b c d=vF a b d c := by unfold vF; rw [i1, g c d]; /-> ⊢ (4 * vg a b * vg d c - vr a c * vr b d - vr a d * vr b c) * vI a b d c = (4 * vg a b * vg d c - vr a d * vr b c - vr a c * vr b d) * vI a b d c -/ ring
  have f2 (a b c d) : vF a b c d=vF c d a b := by unfold vF; rw [i2, r a c, r b d, r a d, r b c]; /-> ⊢ (4 * vg a b * vg c d - vr c a * vr d b - vr d a * vr c b) * vI c d a b = (4 * vg c d * vg a b - vr c a * vr d b - vr c b * vr d a) * vI c d a b -/ ring
  trans S4 vF
  --> ⊢ ∑ a ∈ range vN, ∑ c ∈ range (a + 1), wt a c * vH a c = S4 vF
  · symm; unfold S4; simp only [tri _ _ (f1 _ _)]
    --> ⊢ ∑ x ∈ range vN, ∑ x_1 ∈ range vN, ∑ i ∈ range vN, ∑ j ∈ range (i + 1), wt i j * vF x x_1 i j = …
    rw [tri _ _ fun a b => by ssum; /-> a b x✝³ : ℕ;  x✝² : x✝³ ∈ range vN;  x✝¹ : ℕ;  x✝ : x✝¹ ∈ range (x✝³ + 1)  ⊢ wt x✝³ x✝¹ * vF a b x✝³ x✝¹ = wt x✝³ x✝¹ * vF b a x✝³ x✝¹ -/ rw [f2, f1, f2]]
    --> ⊢ ∑ i ∈ range vN, ∑ j ∈ range (i + 1), wt i j * ∑ i_1 ∈ range vN, ∑ j_1 ∈ range (i_1 + 1), wt i_1 j_1 * vF i j i_1 j_1 = …
    trans ∑ a ∈ range vN, ∑ c ∈ range vN, ∑ b ∈ range (a+1), wt a b*∑ d ∈ range (c+1), wt c d*vF a b c d
    --> ⊢ … = ∑ a ∈ range vN, ∑ c ∈ range vN, ∑ b ∈ range (a + 1), wt a b * ∑ d ∈ range (c + 1), wt c d * vF a b c d
    · refine sum_congr rfl fun a _ => ?_; rw [sum_comm]; /-> a : ℕ;  x✝ : a ∈ range vN  ⊢ ∑ j ∈ range (a + 1), wt a j * ∑ i ∈ range vN, ∑ j_1 ∈ range (i + 1), wt i j_1 * vF a j i j_1 = ∑ y ∈ range (a + 1), ∑ x ∈ range vN, wt a y * ∑ d ∈ range (x + 1), wt x d * vF a y x d -/ simp only [mul_sum]
    --> ⊢ ∑ a ∈ range vN, ∑ c ∈ range vN, ∑ b ∈ range (a + 1), wt a b * ∑ d ∈ range (c + 1), wt c d * vF a b c d = …
    rw [tri _ _ fun a c => by simp only [mul_sum]; rw [sum_comm]; ssum; rw [f2]; /-> a c x✝³ : ℕ;  x✝² : x✝³ ∈ range (c + 1);  x✝¹ : ℕ;  x✝ : x✝¹ ∈ range (a + 1)  ⊢ wt a x✝¹ * (wt c x✝³ * vF c x✝³ a x✝¹) = wt c x✝³ * (wt a x✝¹ * vF c x✝³ a x✝¹) -/ ring]
    --> ⊢ ∑ i ∈ range vN, ∑ j ∈ range (i + 1), wt i j * ∑ b ∈ range (i + 1), wt i b * ∑ d ∈ range (j + 1), wt j d * vF i b j d = …
    refine sum_congr rfl fun a _ => sum_congr rfl fun c hc => ?_
    --> a : ℕ;  x✝ : a ∈ range vN;  c : ℕ;  hc : c ∈ range (a + 1)
    --> ⊢ wt a c * ∑ b ∈ range (a + 1), wt a b * ∑ d ∈ range (c + 1), wt c d * vF a b c d = wt a c * vH a c
    rw [vH, if_pos (mem_range.1 hc)]
  --> ⊢ S4 vF = (4 * S4 fun a b c d => vg a b * vg c d * vI a b c d) - 2 * S4 fun a b c d => vr a c * vr b d * vI a b c d
  have e : S4 (fun a b c d => vr a d*vr b c*vI a b c d) = S4 fun a b c d => vr a c*vr b d*vI a b c d := by
    refine sum_congr rfl fun a _ => sum_congr rfl fun b _ => ?_; rw [sum_comm]; ssum; dsimp only; /-> a : ℕ;  x✝⁵ : a ∈ range vN;  b : ℕ;  x✝⁴ : b ∈ range vN;  x✝³ : ℕ;  x✝² : x✝³ ∈ range vN;  x✝¹ : ℕ;  x✝ : x✝¹ ∈ range vN  ⊢ vr a x✝³ * vr b x✝¹ * vI a b x✝¹ x✝³ = vr a x✝³ * vr b x✝¹ * vI a b x✝³ x✝¹ -/ rw [i1]
  rw [two_mul]; nth_rw 1 [← e]
  --> ⊢ S4 vF = … - ((S4 fun a b c d => vr a d * vr b c * vI a b c d) + …)
  simp only [S4, mul_sum, ← sum_add_distrib, ← sum_sub_distrib, vF]; ssum; /-> x✝⁷ : ℕ;  x✝⁶ : x✝⁷ ∈ range vN;  x✝⁵ : ℕ;  x✝⁴ : x✝⁵ ∈ range vN;  x✝³ : ℕ;  x✝² : x✝³ ∈ range vN;  x✝¹ : ℕ;  x✝ : x✝¹ ∈ range vN  ⊢ (4 * vg x✝⁷ x✝⁵ * vg x✝³ x✝¹ - vr x✝⁷ x✝³ * vr x✝⁵ x✝¹ - vr x✝⁷ x✝¹ * vr x✝⁵ x✝³) * vI x✝⁷ x✝⁵ x✝³ x✝¹ = 4 * (vg x✝⁷ x✝⁵ * vg x✝³ x✝¹ * vI x✝⁷ x✝⁵ x✝³ x✝¹) - (vr x✝⁷ x✝¹ * vr x✝⁵ x✝³ * vI x✝⁷ x✝⁵ x✝³ x✝¹ + vr x✝⁷ x✝³ * vr x✝⁵ x✝¹ * vI x✝⁷ x✝⁵ x✝³ x✝¹) -/ ring
lemma upperOK (h : Up.Facts) (bd : BddBelow ES) : ES.Nonempty ∧ quantity ≤ upB := by
  obtain ⟨h1,h2,h3,-⟩ := h
  --> h1 : 0 < vws;  h2 : ∀ i < vN, 0 ≤ vw i ∧ vw i ≤ 1
  --> h3 : ∀ i < vN, 0 < ∑ b ∈ range vN, vU i 1 b * vU i 2 b
  have hw (i : Fin vN) := h2 i (by simp)
  --> hw : ∀ (i : Fin vN), 0 ≤ vw ↑i ∧ vw ↑i ≤ 1
  refine (admitGS bd (v := vv) (fun _ => tlin vt) vN (fun i hi => by rw [(vGR0 i hi).2.1]; exact h3 i (by simpa using hi)) (fun i => vw i) hw ?_).imp_right fun h => h.trans_eq ?_
  --> ⊢ 2 * ∑ i, vw ↑i = ↑21
  · rw [← Finset.sum_range]; simp only [vw, ← mul_sum]; rw [← vws]; field_simp; /-> ⊢ 2 * 10.5 = ↑21 -/ norm_num
  --> h : quantity ≤ muller nuclei (fun i => vw ↑i) fun i => GS vv ↑i
  --> ⊢ (muller nuclei (fun i => vw ↑i) fun i => GS vv ↑i) = upB
  simp only [vGR]
  --> ⊢ (muller nuclei (fun i => vw ↑i) fun i => lin vN (vT (↑i) 3) vG) = upB
  have m (c d x) : lin vN c vG x*lin vN d vG x = ∑ a ∈ range vN, c a*∑ b ∈ range vN, d b*(vG a x*vG b x) := by
    rw [lin, lin, sum_mul_sum]; simp only [mul_sum]; ssum; /-> x✝³ : ℕ;  x✝² : x✝³ ∈ range vN;  x✝¹ : ℕ;  x✝ : x✝¹ ∈ range vN  ⊢ c x✝³ * vG x✝³ x * (d x✝¹ * vG x✝¹ x) = c x✝³ * (d x✝¹ * (vG x✝³ x * vG x✝¹ x)) -/ ring
  have t (c) : Trial (lin vN c vG) := tlin vt
  have k (a b) : ki (vG a) (vG b) = -vL a b := by rw [← vLe]; /-> ⊢ ki (vG a) (vG b) = -ip (lg (vA a) (pt (vX a))) (vG b) -/ exact kigs (vpos a) (vt b)
  have e1 := co4 (fun a b => 2*vg a b) (fun x => 2*∑ i : Fin vN, vw i*lin vN (vT i 3) vG x^2) fun x => by
    --> x : Space
    --> ⊢ 2 * ∑ i, vw ↑i * lin vN (vT (↑i) 3) vG x ^ 2 = ∑ a ∈ range vN, ∑ b ∈ range vN, 2 * vg a b * (vG a x * vG b x)
    simp only [sq, m, vtr]; /-> ⊢ 2 * ∑ a ∈ range vN, ∑ b ∈ range vN, vg a b * (vG a x * vG b x) = … -/ simp only [mul_sum, mul_assoc]
  --> e1 : (co (fun x => 2 * ∑ i, vw ↑i * lin vN (vT (↑i) 3) vG x ^ 2) fun x => 2 * ∑ i, vw ↑i * lin vN (vT (↑i) 3) vG x ^ 2) = S4 fun a b c d => 2 * vg a b * (2 * vg c d) * vI a b c d
  have e2 : ip Vn (fun x => 2*∑ i : Fin vN, vw i*lin vN (vT i 3) vG x^2) = 2*∑ i : Fin vN, vw i*po Vn (lin vN (vT i 3) vG) (lin vN (vT i 3) vG) := by
    simp only [ip, po, mul_sum, ← integral_const_mul]; rw [← integral_finsetSum _ fun _ _ => by fun_prop]; congr 1; ext x; ssum; /-> x : Space;  x✝¹ : Fin vN;  x✝ : x✝¹ ∈ univ  ⊢ Vn x * (2 * (vw ↑x✝¹ * lin vN (vT (↑x✝¹) 3) vG x ^ 2)) = 2 * (vw ↑x✝¹ * (Vn x * (lin vN (vT (↑x✝¹) 3) vG x * lin vN (vT (↑x✝¹) 3) vG x))) -/ ring
  have e3 (c d) : selfRepulsion (lin vN c vG*lin vN d vG) = _/2 := congrArg (·/2) (co4 (fun a b => c a*d b) _ fun x => by simp only [Pi.mul_apply, m, mul_sum, mul_assoc])
  --> e3 : ∀ (c d : ℕ → ℝ), selfRepulsion (lin vN c vG * lin vN d vG) = (S4 fun a b c_1 d_1 => c a * d b * (c c_1 * d d_1) * vI a b c_1 d_1) / 2
  have e4 : 2*∑ i : Fin vN, ∑ j : Fin vN, √(vw i*vw j)*selfRepulsion (lin vN (vT i 3) vG*lin vN (vT j 3) vG) = S4 fun a b c d => vr a c*vr b d*vI a b c d := by
    simp only [e3, S4, sum_div, mul_sum, scm]; ssum
    --> x✝⁷ : ℕ;  x✝⁶ : x✝⁷ ∈ range vN;  x✝⁵ : ℕ;  x✝⁴ : x✝⁵ ∈ range vN;  x✝³ : ℕ;  x✝² : x✝³ ∈ range vN
    --> x✝¹ : ℕ;  x✝ : x✝¹ ∈ range vN
    --> ⊢ ∑ x, ∑ i, 2 * (√(vw ↑x * vw ↑i) * (vT (↑x) 3 x✝⁷ * vT (↑i) 3 x✝⁵ * (vT (↑x) 3 x✝³ * vT (↑i) 3 x✝¹) * vI x✝⁷ x✝⁵ x✝³ x✝¹ / 2)) = vr x✝⁷ x✝³ * vr x✝⁵ x✝¹ * vI x✝⁷ x✝⁵ x✝³ x✝¹
    simp only [vr, Finset.sum_range]; rw [sum_mul_sum]; simp only [sum_mul, sqrt_mul (hw _).1]; ssum; /-> x✝¹⁰ : x✝¹¹ ∈ range vN;  x✝⁸ : x✝⁹ ∈ range vN;  x✝³ : Fin vN;  x✝² : x✝³ ∈ univ;  x✝¹ : Fin vN;  x✝ : x✝¹ ∈ univ  ⊢ 2 * (√(vw ↑x✝³) * √(vw ↑x✝¹) * (vT (↑x✝³) 3 x✝¹¹ * vT (↑x✝¹) 3 x✝⁹ * (vT (↑x✝³) 3 x✝⁷ * vT (↑x✝¹) 3 x✝⁵) * vI x✝¹¹ x✝⁹ x✝⁷ x✝⁵ / 2)) = √(vw ↑x✝³) * (vT (↑x✝³) 3 x✝¹¹ * vT (↑x✝³) 3 x✝⁷) * (√(vw ↑x✝¹) * (vT (↑x✝¹) 3 x✝⁹ * vT (↑x✝¹) 3 x✝⁵)) * vI x✝¹¹ x✝⁹ x✝⁷ x✝⁵ -/ ring
  have e5 : S4 (fun a b c d => 2*vg a b*(2*vg c d)*vI a b c d) = 4*S4 (fun a b c d => vg a b*vg c d*vI a b c d) := by
    simp only [S4, mul_sum]; ssum; /-> x✝⁷ : ℕ;  x✝⁶ : x✝⁷ ∈ range vN;  x✝⁵ : ℕ;  x✝⁴ : x✝⁵ ∈ range vN;  x✝³ : ℕ;  x✝² : x✝³ ∈ range vN;  x✝¹ : ℕ;  x✝ : x✝¹ ∈ range vN  ⊢ 2 * vg x✝⁷ x✝⁵ * (2 * vg x✝³ x✝¹) * vI x✝⁷ x✝⁵ x✝³ x✝¹ = 4 * (vg x✝⁷ x✝⁵ * vg x✝³ x✝¹ * vI x✝⁷ x✝⁵ x✝³ x✝¹) -/ ring
  rw [muller, e4, hartree, elec, e1, e2, e5, upB, vsym]
  simp only [gre, ← mul_div_assoc, ← sum_div, bki.lr vt vt, (bpo wVn).lr vt vt, vtr, k, vVe]; ring
end MU
end
end

-- Module Main
def Main.Facts : Prop :=
  ((Numerics.«upB») < (-(93.807 : ℝ))) ∧
  ((-(97.977 : ℝ)) ≤ (Numerics.«lower»)) ∧
  True
theorem Facts.Bx (h : _root_.Facts) : Bx.Facts :=
  ⟨h.1, h.2.1, h.2.2.1, trivial⟩
theorem Facts.One (h : _root_.Facts) : One.Facts :=
  ⟨h.2.2.2.1, h.2.2.2.2.1, h.2.2.2.2.2.1, h.2.2.2.2.2.2.1, trivial⟩
theorem Facts.Two (h : _root_.Facts) : Two.Facts :=
  ⟨h.2.2.2.2.2.2.2.1, trivial⟩
theorem Facts.Low (h : _root_.Facts) : Low.Facts :=
  ⟨h.2.2.2.2.2.2.2.2.1, trivial⟩
theorem Facts.Up (h : _root_.Facts) : Up.Facts :=
  ⟨h.2.2.2.2.2.2.2.2.2.1, h.2.2.2.2.2.2.2.2.2.2.1, h.2.2.2.2.2.2.2.2.2.2.2.1, trivial⟩
theorem Facts.Main (h : _root_.Facts) : Main.Facts :=
  ⟨h.2.2.2.2.2.2.2.2.2.2.2.2.1, h.2.2.2.2.2.2.2.2.2.2.2.2.2.1, trivial⟩
section
lemma MU.both (h : Facts) : Numerics.lower ≤ quantity ∧ quantity ≤ Numerics.upB := by
  have l : ∀ E ∈ MU.ES, Numerics.lower ≤ E := by
    rintro _ ⟨n,w,φ,d,rfl⟩; /-> n : ℕ;  w : Fin n → ℝ;  φ : Fin n → Space → ℝ;  d : IsDensityMatrix 21 w φ  ⊢ Numerics.lower ≤ muller nuclei w φ -/ exact MU.lowerOK h.Two h.Bx h.One h.Low d
  obtain ⟨a,b⟩ := MU.upperOK h.Up ⟨_,l⟩
  --> a : ES.Nonempty;  b : quantity ≤ Numerics.upB
  exact ⟨le_csInf a l,b⟩
theorem main : Facts → Claim (-97.977) ∧ ¬Claim (-93.807) := by
  intro h
  --> h : Facts
  obtain ⟨a,b⟩ := MU.both h
  --> a : Numerics.lower ≤ quantity;  b : quantity ≤ Numerics.upB
  obtain ⟨c,d,-⟩ := h.Main
  --> c : Numerics.upB < -93.807;  d : -97.977 ≤ Numerics.lower
  unfold Claim
  --> ⊢ -97.977 ≤ quantity ∧ ¬-93.807 ≤ quantity
  exact ⟨by linarith, fun _ => by linarith⟩
end
```
